# Confined CH₂B₂: bounds proved in Lean

## Problem

I want rigorous lower and upper bounds on the ground-state energy of the molecule CH₂B₂ (SMILES B=C=B) under confinement, in hartree. A hard wall, on which the wave function vanishes, keeps the electrons inside an endless tube of radius 2.2 bohr about the z axis. Otherwise the Hamiltonian is the nonrelativistic Coulomb one, with fixed point nuclei, and the energy includes their repulsion. The Lean file below gives their positions in bohr.

## Result

The exact value is between -97.687 and -83.7. The bounds differ by 14% of the size of the lower one.

## The claim in Lean 4

```lean
import Mathlib

open MeasureTheory

abbrev Space := EuclideanSpace ℝ (Fin 3)

/-- `N` quantum particles: their masses, their potential energy, and a condition on their wave function. -/
structure Particles (N : ℕ) where
  mass : Fin N → ℝ
  potential : (Fin N → Space) → ℝ
  Allowed : ((Fin N → Space) → ℝ) → Prop

def Particles.IsState {N : ℕ} (S : Particles N) (ψ : (Fin N → Space) → ℝ) : Prop :=
  ContDiff ℝ (⊤ : ℕ∞) ψ ∧ HasCompactSupport ψ ∧ S.Allowed ψ ∧ ∫ x, ψ x ^ 2 = 1

noncomputable def kinetic {N : ℕ} (mass : Fin N → ℝ) (ψ : (Fin N → Space) → ℝ)
    (x : Fin N → Space) : ℝ :=
  ∑ i, ∑ k, fderiv ℝ ψ x (Pi.single i (EuclideanSpace.single k 1)) ^ 2 / (2 * mass i)

noncomputable def Particles.energy {N : ℕ} (S : Particles N) (ψ : (Fin N → Space) → ℝ) : ℝ :=
  ∫ x, (kinetic S.mass ψ x + S.potential x * ψ x ^ 2)

noncomputable def Particles.groundEnergy {N : ℕ} (S : Particles N) : ℝ :=
  sInf (S.energy '' {ψ | S.IsState ψ})

/-- The Pauli principle for electrons, of which the first `up` have spin up and the rest spin down. -/
def Pauli {N : ℕ} (up : ℕ) (ψ : (Fin N → Space) → ℝ) : Prop :=
  ∀ i j : Fin N, i ≠ j → (i.val < up ↔ j.val < up) → ∀ x, ψ (x ∘ Equiv.swap i j) = -ψ x

/-- The Coulomb energy of electrons at `x`, among nuclei given as (charge, position). -/
noncomputable def coulomb {N : ℕ} (nuclei : List (ℝ × Space)) (x : Fin N → Space) : ℝ :=
  ∑ i, ((∑ j ∈ Finset.Iio i, 1 / ‖x i - x j‖) - (nuclei.map fun n => n.1 / ‖x i - n.2‖).sum)

/-- The Coulomb repulsion of the nuclei, with each pair counted once. -/
noncomputable def nuclearRepulsion : List (ℝ × Space) → ℝ
  | [] => 0
  | n :: rest => (rest.map fun m => n.1 * m.1 / ‖n.2 - m.2‖).sum + nuclearRepulsion rest

/-- `N` electrons, `up` of them with spin up, among fixed nuclei. -/
noncomputable def molecule (N up : ℕ) (nuclei : List (ℝ × Space)) : Particles N where
  mass _ := 1
  potential x := coulomb nuclei x + nuclearRepulsion nuclei
  Allowed := Pauli up

/-- The same particles, with a further condition on their wave function. -/
def Particles.restrict {N : ℕ} (S : Particles N) (P : ((Fin N → Space) → ℝ) → Prop) : Particles N :=
  { S with Allowed := fun ψ => S.Allowed ψ ∧ P ψ }

/-- The same particles, with `V` added to their potential energy. -/
def Particles.perturb {N : ℕ} (S : Particles N) (V : (Fin N → Space) → ℝ) : Particles N :=
  { S with potential := fun x => S.potential x + V x }

/-- The energy levels, by the min-max principle. They are counted from 0, with multiplicity. -/
noncomputable def Particles.level {N : ℕ} (S : Particles N) (k : ℕ) : ℝ :=
  sInf {E | ∃ ψ : Fin (k + 1) → (Fin N → Space) → ℝ, ∀ c : Fin (k + 1) → ℝ, ∑ a, c a ^ 2 = 1 →
    S.IsState (∑ a, c a • ψ a) ∧ S.energy (∑ a, c a • ψ a) ≤ E}

noncomputable def mean {N : ℕ} (f ψ : (Fin N → Space) → ℝ) : ℝ :=
  ∫ x, f x * ψ x ^ 2

/-- The value of `A` in the ground state, or its least value if there are several: the lower limit of
`A ψ` as the energy of `ψ` tends to the lowest. -/
noncomputable def Particles.groundValue {N : ℕ} (S : Particles N) (A : ((Fin N → Space) → ℝ) → ℝ) : ℝ :=
  sSup {a | ∃ ε > 0, ∀ ψ, S.IsState ψ → S.energy ψ ≤ S.groundEnergy + ε → a ≤ A ψ}

/-- The same particles, kept inside `region` by a hard wall. -/
def Particles.confine {N : ℕ} (S : Particles N) (region : Set Space) : Particles N :=
  S.restrict fun ψ => ∀ x, ψ x ≠ 0 → ∀ i, x i ∈ region

noncomputable def nuclei : List (ℝ × Space) :=
  [(5, !₂[0, 0, -2.57]), (6, !₂[0, 0, 0]), (5, !₂[0, 0, 2.57]),
   (1, !₂[0, 0, -4.794]), (1, !₂[0, 0, 4.794])]

def region : Set Space :=
  {r | r 0 ^ 2 + r 1 ^ 2 < 2.2 ^ 2}

noncomputable def quantity : ℝ :=
  ((molecule 18 9 nuclei).confine region).groundEnergy

def Claim (bound : ℝ) : Prop :=
  bound ≤ quantity
```

## Numerical facts

These assertions were checked in ball arithmetic. The proof assumes them, as the proposition `Facts` about exact real numbers, with their definitions in the namespace `Numerics`. A body of `...` stands for an array in the certificate.

```python
# Left out here: 63 repetitive lines, which define qm_gauss_derivative, qm_gauss_coefficient, qm_boys_down, qm_hermite_coulomb, qm_expansion, qm_product, qm_overlap, qm_slopes, qm_triple.

def fb(n:Nat,x:Real)->Real:
    return boys(n,x) if x<0.001 else sqrt(pi)/2*erf(sqrt(x))/sqrt(x) if n==0 else ((2*real(n)-1)*fb(n-1,x)-exp(-x))/(2*x)
def fu(n:Nat,x:Real,f:Real)->Real:
    return boys(n,x) if x<0.001 else ((2*real(n)-1)*f-exp(-x))/(2*x)
def ts(i:Nat,j:Nat)->Nat:
    return 1 if i==0 and j==0 else 0
def td(i:Nat,j:Nat)->Nat:
    return 1 if i==j and 0<i else 0
def eri(a:Real,A:Real,i:Nat,b:Real,B:Real,j:Nat,c:Real,C:Real,k:Nat,d:Real,D:Real,l:Nat)->Real:
    p=a+b
    q=c+d
    m=p*q/(p+q)
    x=m*((a*A+b*B)/p-(c*C+d*D)/q)**2
    f=fb(0,x)
    g=fu(1,x,f)
    h=fu(2,x,g)
    return 2*pi**2*sqrt(pi/(p+q))/(p*q)*(exp(-(a*b/p)*(A-B)**2)*exp(-(c*d/q)*(C-D)**2)*(ts(i,j)*ts(k,l)*f+td(i,j)*ts(k,l)*(f-m/p*g)/2/p+ts(i,j)*td(k,l)*(f-m/q*g)/2/q+((td(i,k)*ts(j,l)+td(i,l)*ts(j,k)+td(j,k)*ts(i,l)+td(j,l)*ts(i,k))*2*m*g+td(i,j)*td(k,l)*(f-m/p*g-m/q*g)+(td(i,j)*td(k,l)+td(i,k)*td(j,l)+td(i,l)*td(j,k))*m*m*h/p/q)/4/p/q))

def rg(i:Nat)->Real: ...
def zg(i:Nat)->Real: ...
def wd(i:Nat)->Real: ...
def kd(i:Nat)->Real: ...
def cq(i:Nat)->Real: ...
def cp(i:Nat)->Real: ...
def cv(i:Nat)->Real: ...
def sz(i:Nat)->Nat: ...
def nk(i:Nat)->Nat: ...
def ef()->Real: ...
def ev(m:Nat,a:Nat,i:Nat)->Real: ...
def ed(m:Nat,a:Nat)->Real: ...
NB=sz(0)
NZ=sz(1)
NQ=sz(2)
NN=NZ*NB
def nZ(a:Nat)->Real:
    return real(5) if a==0 else real(6) if a==1 else real(5) if a==2 else real(1)
def nP(a:Nat)->Real:
    return -2.57 if a==0 else real(0) if a==1 else 2.57 if a==2 else -4.794 if a==3 else 4.794
assert 1<NB and rg(0)==0 and 2.2<=rg(NB) and zg(0)<=-205 and 205<=zg(NZ) and ef()<=0.06 and rg(NB)<=2.201 and nk(2)==0
assert all(0<=rg(i) and rg(i)<rg(i+1) for i in range(NB))
assert all(zg(i)<zg(i+1) for i in range(NZ))
assert all(0<=cq(i) and 0<cv(i) for i in range(NQ))
assert all(0<wd(i) for i in range(NN+1)) and 1/sqrt(2*pi*wd(NN))<=0.005
def ra(n:Nat)->Real:
    return rg(n%NB)
def rb(n:Nat)->Real:
    return rg(n%NB+1)
def za(n:Nat)->Real:
    return zg(n//NB)
def zb(n:Nat)->Real:
    return zg(n//NB+1)
def tm(n:Nat)->Real:
    return (ra(n)**2+rb(n)**2)/2
def zc(n:Nat)->Real:
    return (za(n)+zb(n))/2
def ms(n:Nat)->Real:
    return (rb(n)**2-ra(n)**2)/2*(zb(n)-za(n))
def slo(n:Nat,p:Real)->Real:
    return ra(n)**2+max(0,max(za(n)-p,p-zb(n)))**2
def shi(n:Nat,p:Real)->Real:
    return rb(n)**2+max(zb(n)-p,p-za(n))**2
def aff(k:Nat,n:Nat,p:Real,A:Real,B:Real)->Real:
    return A+B*(tm(n)+(zc(n)-p)**2) if k==0 else B if k==1 else 2*B*(zc(n)-p)
def chord(k:Nat,n:Nat,p:Real)->Real:
    l=sqrt(slo(n,p)+0.000001**2)
    h=sqrt(shi(n,p)+0.000001**2)
    return aff(k,n,p,(0.000001**2-l**2)/(l*h*(l+h))-1/l,1/(l*h*(l+h)))
@table(NN,NQ)
def bt(n:Nat,a:Nat)->Real:
    return fb(0,(1/sqrt(wd(n)+cv(a)))**2*(tm(n)+(zc(n)-cp(a))**2))
def tng(k:Nat,n:Nat,p:Real,u:Real,f:Real)->Real:
    s=tm(n)+(zc(n)-p)**2
    b=u**2*fu(1,u**2*s,f)
    return 2*u/sqrt(pi)*aff(k,n,p,f+b*s,-b)
@table(NN,3)
def co(n:Nat,k:Nat)->Real:
    return sum(nZ(a)*chord(k,n,nP(a)) for a in range(5))+sum(cq(a)*tng(k,n,cp(a),1/sqrt(wd(n)+cv(a)),bt(n,a)) for a in range(NQ))
def Fr(n:Nat)->Real:
    return abs(co(n,1))*(rb(n)-ra(n))**2*rb(n)/4
def Fz(n:Nat)->Real:
    return abs(co(n,2))*(zb(n)-za(n))**2/8
def V0(n:Nat)->Real:
    return co(n,0)+min(co(n,1),0)*((zb(n)-za(n))**2/4)-1/sqrt(2*pi*wd(n))-ef()
def Vc(n:Nat)->Real:
    return V0(n)-kd(n)*(Fr(n)+Fz(n))
def kr(n:Nat)->Real:
    return 0.499928-Fr(n)/kd(n)+min(Vc(n),0)*(rb(n)/((rb(n)**2-ra(n)**2)/2)*(rb(n)-ra(n))**3*49/240)
def kz(n:Nat)->Real:
    return 0.499928-Fz(n)/kd(n)+min(Vc(n),0)*(1/(zb(n)-za(n))*(zb(n)-za(n))**3*49/240)
assert all(0<kd(n) and 0<kr(n) and 0<kz(n) for n in range(NN))
def aL(n:Nat)->Real:
    return kr(n)*(4*ra(n)/((rb(n)-ra(n))**2*(ra(n)+rb(n))))*ms(n)
def aR(n:Nat)->Real:
    return kr(n)*(4*(ra(n)+rb(n))/((rb(n)-ra(n))**2*(3*ra(n)+rb(n))))*ms(n)
def aZ(n:Nat)->Real:
    return kz(n)*(2/(zb(n)-za(n))**2)*ms(n)
def ang(n:Nat)->Real:
    return 0.499928*ms(n)/tm(n)
assert all(0<=aL(n) and 0<aR(n) and 0<aZ(n) and 0<ms(n) and 0<tm(n) for n in range(NN))
@table(NN)
def cR(n:Nat)->Real:
    return aR(n)*aL(n+1)/(aR(n)+aL(n+1)) if n+1<NN else 0
@table(NN)
def cZ(n:Nat)->Real:
    return aZ(n)*aZ(n+NB)/(aZ(n)+aZ(n+NB)) if n+NB<NN else 0
@table(NN)
def dg(n:Nat)->Real:
    return Vc(n)*ms(n)+(aR(n) if n%NB+1==NB else 0)
def edge(s:Nat,i:Nat,j:Nat,c:Real,d:Real)->Real:
    return (c if j==i else 0)-(c if j==i+s else 0)+((d if j==i else 0)-(d if j==i-s else 0) if s<=i else 0)
def AM(m:Nat,i:Nat,j:Nat)->Real:
    return (dg(i)+real(m)**2*ang(i) if j==i else 0)+edge(1,i,j,cR(i),cR(i-1))+edge(NB,i,j,cZ(i),cZ(i-NB))
def eop(s:Nat,i:Nat,c:Real,d:Real,x:Real,y:Real,z:Real)->Real:
    return c*(x-y)+(d*(x-z) if s<=i else 0)
def Au(m:Nat,a:Nat,i:Nat)->Real:
    return (dg(i)+real(m)**2*ang(i))*ev(m,a,i)+eop(1,i,cR(i),cR(i-1),ev(m,a,i),ev(m,a,i+1) if i+1<NN else 0,ev(m,a,i-1))+eop(NB,i,cZ(i),cZ(i-NB),ev(m,a,i),ev(m,a,i+NB) if i+NB<NN else 0,ev(m,a,i-NB))
assert all(all(0<ed(m,a) for a in range(nk(m))) and psd(nk(m),lambda a,b: -sum(Au(m,a,i)*ev(m,b,i) for i in range(NN))-(ed(m,a) if a==b else 0)) for m in range(3))
def trc(m:Nat)->Real:
    return sum(sum(Au(m,a,i)**2/ms(i) for i in range(NN))/ed(m,a) for a in range(nk(m)))
def sof(u:Real,s:Real)->Real:
    return 2*u/sqrt(pi)*boys(0,u**2*s)
DD=sum(cq(a)*sof(1/sqrt(cv(a)+cv(b)),(cp(a)-cp(b))**2)*cq(b) for a in range(NQ) for b in range(NQ))
ENN=60/2.57+25/5.14+10/2.224+12/4.794+10/7.364+1/9.588
LOW=show(18*ef()-2*(trc(0)+2*trc(1))-DD/2+ENN)
@table(NN*(NB+1),2)
def T0(t:Nat,h:Nat)->Real:
    i=t//(NB+1)
    j=i+t%(NB+1)-NB
    L=min(j,t%(NB+1))
    return (0 if t==0 else AM(0,i,j)-sum(T0(t-1-((a*7+b)*7+c),0)*T0(t-1-((i-j)*NB+((a*7+b)*7+c)),0)*T0(t-1-((i-j)*NB+((a*7+b)*7+c)+(((a*7+b)*7+c)+1)*NB),1) for a in range(L//49+1) for b in range(7) for c in range(min(7,L-(a*7+b)*7)))) if h==0 else 1/T0(t,h-1)
assert all(T0(i*NB+i+NB,0)!=0 for i in range(NN)) and sum(1 if T0(i*NB+i+NB,0)<0 else 0 for i in range(NN))<=nk(0)
@table(NN*(NB+1),2)
def T1(t:Nat,h:Nat)->Real:
    i=t//(NB+1)
    j=i+t%(NB+1)-NB
    L=min(j,t%(NB+1))
    return (0 if t==0 else AM(1,i,j)-sum(T1(t-1-((a*7+b)*7+c),0)*T1(t-1-((i-j)*NB+((a*7+b)*7+c)),0)*T1(t-1-((i-j)*NB+((a*7+b)*7+c)+(((a*7+b)*7+c)+1)*NB),1) for a in range(L//49+1) for b in range(7) for c in range(min(7,L-(a*7+b)*7)))) if h==0 else 1/T1(t,h-1)
assert all(T1(i*NB+i+NB,0)!=0 for i in range(NN)) and sum(1 if T1(i*NB+i+NB,0)<0 else 0 for i in range(NN))<=nk(1)
assert all(0<ev(2,0,i) and 0<Au(2,0,i) and 0<=cR(i) and 0<=cZ(i) for i in range(NN))

def gn()->Nat: ...
def ga(i:Nat)->Real: ...
def gz(i:Nat)->Real: ...
def gt(i:Nat)->Nat: ...
def gc(i:Nat,p:Nat)->Real: ...
assert all(0<ga(i) and gt(i)<3 for i in range(gn()))
def gl(p:Nat,k:Nat)->Nat:
    return 0 if k==2 else 1 if gt(p)==k+1 else 0
def gx(p:Nat,k:Nat)->Real:
    return gz(p) if k==2 else 0
def ov(p:Nat,q:Nat,k:Nat)->Real:
    return qm_overlap(ga(p),gx(p,k),gl(p,k),ga(q),gx(q,k),gl(q,k))
def slp(p:Nat,q:Nat,k:Nat)->Real:
    return qm_slopes(ga(p),gx(p,k),gl(p,k),ga(q),gx(q,k),gl(q,k))
def pr(p:Nat,q:Nat,k:Nat,t:Nat)->Real:
    return qm_product(ga(p),gx(p,k),gl(p,k),ga(q),gx(q,k),gl(q,k),t)
@table(gn(),gn())
def gS(p:Nat,q:Nat)->Real:
    return ov(p,q,0)*ov(p,q,1)*ov(p,q,2)
def att(p:Nat,q:Nat,c:Real)->Real:
    s=ga(p)+ga(q)
    return 2*pi/s*sum(pr(p,q,0,t)*sum(pr(p,q,1,u)*sum(pr(p,q,2,v)*qm_hermite_coulomb(s,t,u,v,(ga(p)*0+ga(q)*0)/s-0,(ga(p)*0+ga(q)*0)/s-0,(ga(p)*gz(p)+ga(q)*gz(q))/s-c) for v in range(1)) for u in range(gl(p,1)+gl(q,1)+1)) for t in range(gl(p,0)+gl(q,0)+1))
def gH(p:Nat,q:Nat)->Real:
    return (slp(p,q,0)*ov(p,q,1)*ov(p,q,2)+ov(p,q,0)*slp(p,q,1)*ov(p,q,2)+ov(p,q,0)*ov(p,q,1)*slp(p,q,2))/2-(5*att(p,q,-2.57)+6*att(p,q,0)+5*att(p,q,2.57)+att(p,q,-4.794)+att(p,q,4.794))
def gO(p:Nat,q:Nat)->Real:
    s=ga(p)+ga(q)
    return ov(p,q,2)*(exp(-s*4.73)/(2*s)*pi*(2*real(ts(gt(p),gt(q)))+td(gt(p),gt(q))*(4.73+1/s)))
@table(9,9)
def gW(i:Nat,j:Nat)->Real:
    return sum(gc(j,p)*sum(gS(p,q)*gc(i,q) for q in range(gn())) for p in range(gn()))-sum(gW(k,j)*gW(k,i)/gW(k,k) for k in range(i))
@table(9,gn())
def gU(i:Nat,p:Nat)->Real:
    return (gc(i,p)-sum(gW(k,i)/sqrt(gW(k,k))*gU(k,p) for k in range(i)))/sqrt(gW(i,i))
assert all(0<gW(i,i) for i in range(9))
@table(gn(),gn())
def gP(p:Nat,q:Nat)->Real:
    return sum(gU(i,p)*gU(i,q) for i in range(9))
def epol(p:Real,q:Real,m:Real,i:Nat,j:Nat,k:Nat,l:Nat,f:Real,g:Real,h:Real)->Real:
    return (ts(i,j)*ts(k,l)*f+td(i,j)*ts(k,l)*(f-m/p*g)/2/p+ts(i,j)*td(k,l)*(f-m/q*g)/2/q+((td(i,k)*ts(j,l)+td(i,l)*ts(j,k)+td(j,k)*ts(i,l)+td(j,l)*ts(i,k))*2*m*g+td(i,j)*td(k,l)*(f-m/p*g-m/q*g)+(td(i,j)*td(k,l)+td(i,k)*td(j,l)+td(i,l)*td(j,k))*m*m*h/p/q)/4/p/q)
def ebd(p:Real,q:Real,i:Nat,j:Nat,k:Nat,l:Nat)->Real:
    m=p*q/(p+q)
    return abs(2*pi**2*sqrt(pi/(p+q))/(p*q))*(abs(epol(p,q,m,i,j,k,l,1,0,0))+abs(epol(p,q,m,i,j,k,l,0,1,0))+abs(epol(p,q,m,i,j,k,l,0,0,1)))
@table(gn(),gn())
def gK(p:Nat,q:Nat)->Real:
    return exp(-(ga(p)*ga(q)/(ga(p)+ga(q)))*(gz(p)-gz(q))**2)
def gT(p:Nat,q:Nat,r:Nat,s:Nat)->Real:
    w=4*gP(p,q)*gP(r,s)-gP(p,s)*gP(q,r)-gP(p,r)*gP(q,s)
    return 0 if w==0 else w*eri(ga(p),gz(p),gt(p),ga(q),gz(q),gt(q),ga(r),gz(r),gt(r),ga(s),gz(s),gt(s))
def tw(p:Nat,q:Nat)->Nat:
    return 2 if q<p else 1 if q==p else 0
def gX(p:Nat,q:Nat,r:Nat,s:Nat)->Real:
    w=tw(p,q)*tw(r,s)*tw(p*1000+q,r*1000+s)
    return 0 if w==0 else w*gT(p,q,r,s)
def gV(p:Nat,q:Nat,r:Nat,s:Nat)->Real:
    w=4*gP(p,q)*gP(r,s)-gP(p,s)*gP(q,r)-gP(p,r)*gP(q,s)
    k=abs(w*gK(p,q)*gK(r,s))
    return 0 if w==0 else k*ebd(ga(p)+ga(q),ga(r)+ga(s),gt(p),gt(q),gt(r),gt(s)) if k<0.000000005 else w*eri(ga(p),gz(p),gt(p),ga(q),gz(q),gt(q),ga(r),gz(r),gt(r),ga(s),gz(s),gt(s))
def gY(p:Nat,q:Nat,r:Nat,s:Nat)->Real:
    w=tw(p,q)*tw(r,s)*tw(p*1000+q,r*1000+s)
    return 0 if w==0 else w*gV(p,q,r,s)
E1=sum((gP(p,q)+gP(p,q))*gH(p,q) for p in range(gn()) for q in range(gn()))
EO=sum((gP(p,q)+gP(p,q))*gO(p,q) for p in range(gn()) for q in range(gn()))
E3=sum(gY(p,q,r,s) for p in range(gn()) for q in range(gn()) for r in range(gn()) for s in range(gn()))
EN=60/2.57+25/5.14+10/2.224+12/4.794+10/7.364+1/9.588
UPQ=show(EN+E1+E3/2+4820*EO)

assert -97.687<LOW and UPQ< -83.7
```

The certificate's arrays, by value or by size: rg: 86; zg: 1099; wd: 93331; kd: 93330; cq: 72; cp: 72; cv: 72; sz = [85, 1098, 72]; nk = [7, 1, 0]; ef = 0.05567097876875557; ev: 3 × 8 × 93330; ed: 2 × 8; ga: 202; gz: 202; gt: 202; gc: 9 × 202; gn = 202.

The calls to `show` printed:

```text
[-97.68621667532003902812317 +/- 1.61e-24]
[-83.92943071996596424218239 +/- 1.77e-24]
```

## Proof

Comments that start with `-->` or `/->` are Lean's own output: what is new in the first goal and its hypotheses before the next tactic, apart from very long entries. In them, … is a subterm that hasn't changed since that goal or hypothesis was last shown.

```lean
-- Left out here: 1152 repetitive declarations (quad, quad_add, quad_sub, …, IIc).
section
noncomputable section
open Real Set
variable {a b c d:ℝ} {f g w:ℝ→ℝ}
lemma IIadd (h:Continuous f) (k:Continuous g) : II a b (fun x=>f x+g x)=II a b f+II a b g := intervalIntegral.integral_add (h.intervalIntegrable _ _) (k.intervalIntegrable _ _)
lemma IImul : II a b (fun x=>c*f x)=c*II a b f := intervalIntegral.integral_const_mul _ _
lemma IIle (l:a≤b) (H:∀ x,a≤x→x≤b→f x≤g x) (h:Continuous f:=by fun_prop) (k:Continuous g:=by fun_prop) : II a b f≤II a b g := …  -- left out, as it's much like another proof
lemma IIpos (l:a≤b) (H:∀ x,a≤x→x≤b→0≤f x) : 0≤II a b f := intervalIntegral.integral_nonneg l fun x h=>H x h.1 h.2
lemma IIeq (H:∀ x,f x=g x) : II a b f=II a b g := congrArg _ (funext H)
lemma IId (a b) (H:∀ x,HasDerivAt f (g x) x) (k:Continuous g:=by fun_prop) : II a b g=f b-f a := intervalIntegral.integral_eq_sub_of_hasDerivAt (fun x _=>H x) (k.intervalIntegrable _ _)
lemma IIpoly (p q r:ℝ) (H:∀ x,f x=p+q*x+r*x^2) : II a b f=p*(b-a)+q*(b^2-a^2)/2+r*(b^3-a^3)/3 := by
  rw [IIeq H,IIadd (by fun_prop) (by fun_prop),IIadd (by fun_prop) (by fun_prop),IImul,IImul];simp [II];/-> ⊢ (b - a) * p + q * ((b ^ 2 - a ^ 2) / 2) + r * ((b ^ 3 - a ^ 3) / (2 + 1)) = … -/ ring
lemma IIswap {F:ℝ→ℝ→ℝ} (l:a≤b) (m:c≤d) (h:Continuous fun p:ℝ×ℝ=>F p.1 p.2:=by fun_prop) : II a b (fun x=>II c d fun y=>F x y)=II c d fun y=>II a b fun x=>F x y := by
  simp only [II,intervalIntegral.integral_of_le l,intervalIntegral.integral_of_le m,←integral_Icc_eq_integral_Ioc]
  --> ⊢ ∫ (x : ℝ) in Icc a b, ∫ (x_1 : ℝ) in Icc c d, F x x_1 ∂volume ∂volume = ∫ (x : ℝ) in Icc c d, ∫ (x_1 : ℝ) in Icc a b, F x_1 x ∂volume ∂volume
  apply integral_integral_swap
  --> ⊢ Integrable (Function.uncurry F) ((volume.restrict (Icc a b)).prod (volume.restrict (Icc c d)))
  rw [Measure.prod_restrict]
  --> ⊢ Integrable (Function.uncurry F) ((volume.prod volume).restrict (Icc a b ×ˢ Icc c d))
  exact h.continuousOn.integrableOn_compact (isCompact_Icc.prod isCompact_Icc)
lemma IIder {F G:ℝ→ℝ→ℝ} (l:a≤b) (H:∀ x y,HasDerivAt (F · y) (G x y) x) (x) (h:Continuous fun p:ℝ×ℝ=>F p.1 p.2) (k:Continuous fun p:ℝ×ℝ=>G p.1 p.2) : HasDerivAt (fun x=>II a b fun y=>F x y) (II a b fun y=>G x y) x := by
  refine (((IIc a b k).integral_hasStrictDerivAt (x-1) x).hasDerivAt.add_const (II a b fun y=>F (x-1) y)).congr_of_eventuallyEq ?_
  --> ⊢ (fun x => II a b fun y => F x y) =ᶠ[nhds x] fun x_1 => (∫ (x : ℝ) in x - 1..x_1, II a b fun y => G x y) + II a b fun y => F (x - 1) y
  filter_upwards [lt_mem_nhds (sub_one_lt x)] with t ht
  --> t : ℝ;  ht : x - 1 < t
  --> ⊢ (II a b fun y => F t y) = (∫ (x : ℝ) in x - 1..t, II a b fun y => G x y) + II a b fun y => F (x - 1) y
  change _=II _ _ _+_
  --> ⊢ (II a b fun y => F t y) = (II (x - 1) t fun x => II a b fun y => G x y) + II a b fun y => F (x - 1) y
  rw [IIswap ht.le l k,←IIadd (by fun_prop) (by fun_prop)]
  --> ⊢ (II a b fun y => F t y) = II a b fun x_1 => (II (x - 1) t fun x => G x x_1) + F (x - 1) x_1
  exact IIeq fun y=>by rw [IId _ _ (H · y)];/-> y : ℝ  ⊢ F t y = F t y - F (x - 1) y + F (x - 1) y -/ ring
lemma IIcs {A B C:ℝ→ℝ} (l:a≤b) (H:∀ x,a≤x→x≤b→0≤A x∧0≤C x∧B x^2≤A x*C x) (h:Continuous A:=by fun_prop) (i:Continuous B:=by fun_prop) (j:Continuous C:=by fun_prop) : II a b B^2≤II a b A*II a b C := by
  have := discrim_le_zero (a:=II a b A) (b:=2*II a b B) (c:=II a b C) fun t=>by
    --> t : ℝ  ⊢ 0 ≤ II a b A * (t * t) + 2 * II a b B * t + II a b C
    have : 0≤II a b fun x=>t^2*A x+2*t*B x+C x := IIpos l fun x u v=>by
      --> x : ℝ;  u : a ≤ x;  v : x ≤ b  ⊢ 0 ≤ t ^ 2 * A x + 2 * t * B x + C x
      obtain ⟨p,q,r⟩:=H x u v
      --> p : 0 ≤ A x;  q : 0 ≤ C x;  r : B x ^ 2 ≤ A x * C x
      rcases p.eq_or_lt with p|p
      --> p : 0 = A x
      · have : B x=0 := by simpa [←p] using r
        simpa [←p,this]
      --> p : 0 < A x
      · nlinarith [sq_nonneg (t*A x+B x)]
    simp (disch:=fun_prop) only [IIadd,IImul] at this
    --> this : 0 ≤ t ^ 2 * II a b A + 2 * t * II a b B + II a b C
    linarith
  --> this : discrim (II a b A) (2 * II a b B) (II a b C) ≤ 0
  unfold discrim at this;/-> this : (2 * II a b B) ^ 2 - 4 * II a b A * II a b C ≤ 0 -/ linarith
structure Ax where
  (a b:ℝ)
  w:ℝ→ℝ
  l:a<b
  c:Continuous w
  p:∀ x,a≤x→0≤w x
  n:II a b w=1
def Av (X:Ax) (f:ℝ→ℝ) := II X.a X.b fun x=>X.w x*f x
variable {X Y:Ax}
@[fun_prop] lemma Axc (X:Ax) : Continuous X.w := X.c
@[fun_prop] lemma Avc {T:Type} [TopologicalSpace T] {f:T→ℝ→ℝ} (X:Ax) (h:Continuous fun p:T×ℝ=>f p.1 p.2) : Continuous fun x=>Av X (fun y=>f x y) := IIc _ _ ((X.c.comp continuous_snd).mul h)
lemma Avadd (h:Continuous f) (k:Continuous g) : Av X (fun x=>f x+g x)=Av X f+Av X g := by simp only [Av,mul_add];/-> ⊢ (II X.a X.b fun x => X.w x * f x + X.w x * g x) = (II X.a X.b fun x => X.w x * f x) + II X.a X.b fun x => X.w x * g x -/ exact IIadd (X.c.mul h) (X.c.mul k)
lemma Avmul : Av X (fun x=>c*f x)=c*Av X f := by simp only [Av,mul_left_comm _ c,IImul]
lemma Avk : Av X (fun _=>c)=c := by simp only [Av,mul_comm _ c,IImul];/-> ⊢ c * II X.a X.b X.w = c -/ rw [X.n,mul_one]
lemma Avsub (h:Continuous f) (k:Continuous g) : Av X (fun x=>f x-g x)=Av X f-Av X g := by
  rw [eq_sub_iff_add_eq,←Avadd (by fun_prop) k];/-> ⊢ (Av X fun x => f x - g x + g x) = Av X f -/ simp
lemma Avle (X:Ax) (H:∀ x,X.a≤x→x≤X.b→f x≤g x) (h:Continuous f:=by fun_prop) (k:Continuous g:=by fun_prop) : Av X f≤Av X g := IIle X.l.le (fun x u v=>mul_le_mul_of_nonneg_left (H x u v) (X.p x u)) (X.c.mul h) (X.c.mul k)
lemma Avsq (X:Ax) (f:ℝ→ℝ) (h:Continuous f:=by fun_prop) : Av X f^2≤Av X fun x=>f x^2 := by
  have := IIcs (A:=X.w) (B:=fun x=>X.w x*f x) (C:=fun x=>X.w x*f x^2) X.l.le (fun x u _=>⟨X.p x u,mul_nonneg (X.p x u) (sq_nonneg _),by linarith⟩) X.c (X.c.mul h) (X.c.mul (h.pow 2))
  --> this : (II X.a X.b fun x => X.w x * f x) ^ 2 ≤ II X.a X.b X.w * II X.a X.b fun x => X.w x * f x ^ 2
  rwa [X.n,one_mul] at this
lemma Avswap (X Y:Ax) (F:ℝ→ℝ→ℝ) (h:Continuous fun p:ℝ×ℝ=>F p.1 p.2:=by fun_prop) : Av X (fun x=>Av Y fun y=>F x y)=Av Y fun y=>Av X fun x=>F x y := by
  simp only [Av,←IImul];rw [IIswap X.l.le Y.l.le (by exact X.c.fst'.mul (Y.c.snd'.mul h))];/-> ⊢ (II Y.a Y.b fun y => II X.a X.b fun x => X.w x * (Y.w y * F x y)) = II Y.a Y.b fun x => II X.a X.b fun x_1 => Y.w x * (X.w x_1 * F x_1 x) -/ simp only [mul_left_comm]
def Ineq (X:Ax) (δ:ℝ→ℝ) (F C L R:ℝ) := 0≤C∧0≤L∧0≤R∧∀ f g:ℝ→ℝ,(∀ x,HasDerivAt f (g x) x)→ Continuous g→
  Av X (fun x=>f x^2)≤Av X f^2+C*Av X (fun x=>g x^2) ∧
  (∀ k>0,0≤Av X (fun x=>δ x*f x^2)+F*k*Av X (fun x=>f x^2)+F/k*Av X (fun x=>g x^2)) ∧
  L*(Av X f-f X.a)^2+R*(Av X f-f X.b)^2≤Av X fun x=>g x^2
lemma poinc (X:Ax) (m:Monotone X.w) (H:∀ x,HasDerivAt f (g x) x) (hg:Continuous g) : Av X (fun x=>f x^2)≤Av X f^2+X.w X.b*(X.b-X.a)^3*49/240*Av X (fun x=>g x^2) := by
  have hf : Continuous f := continuous_iff_continuousAt.2 fun x=>(H x).continuousAt
  have v : Av X (fun x=>Av X fun y=>(f y-f x)^2)=2*(Av X (fun x=>f x^2)-Av X f^2) := by
    have this (x y) : (f y-f x)^2=f y^2+f x^2-2*f x*f y := by ring
    simp only [this]
    --> ⊢ (Av X fun x => Av X fun y => f y ^ 2 + f x ^ 2 - 2 * f x * f y) = 2 * ((Av X fun x => f x ^ 2) - Av X f ^ 2)
    simp (disch:=fun_prop) only [Avadd,Avsub,Avmul,Avk]
    --> ⊢ (((Av X fun x => f x ^ 2) + Av X fun x => f x ^ 2) - Av X fun x => 2 * f x * Av X f) = …
    simp only [mul_comm _ (Av X f),Avmul];/-> ⊢ … - Av X f * (Av X f * 2) = … -/ ring
  obtain ⟨a,b,w,l,c,p,n⟩:=X
  --> a b : ℝ;  w : ℝ → ℝ;  l : a < b;  c : Continuous w;  p : ∀ (x : ℝ), a ≤ x → 0 ≤ w x;  n : II a b w = 1
  --> m : Monotone { a := a, b := b, w := w, l := l, c := c, p := p, n := n }.w
  --> v : (Av { a := a, b := b, w := w, l := l, c := c, p := p, n := n } fun x => Av { a := a, b := b, w := w, l := l, c := c, p := p, n := n } fun y => (f y - f x) ^ 2) = 2 * ((Av { a := a, b := b, w := w, l := l, c := c, p := p, n := n } fun x => f x ^ 2) - Av { a := a, b := b, w := w, l := l, c := c, p := p, n := n } f ^ 2)
  --> ⊢ (long)
  simp only [Av] at *
  --> m : Monotone w
  --> v : (II a b fun x => w x * II a b fun x_1 => w x_1 * (f x_1 - f x) ^ 2) = 2 * ((II a b fun x => w x * f x ^ 2) - (II a b fun x => w x * f x) ^ 2)
  --> ⊢ (II a b fun x => w x * f x ^ 2) ≤ (II a b fun x => w x * f x) ^ 2 + w b * (b - a) ^ 3 * 49 / 240 * II a b fun x => w x * g x ^ 2
  set E := II a b fun x=>w x*g x^2
  --> ⊢ (II a b fun x => w x * f x ^ 2) ≤ (II a b fun x => w x * f x) ^ 2 + w b * (b - a) ^ 3 * 49 / 240 * E
  have E0 : 0≤E := IIpos l.le fun x u _=>mul_nonneg (p x u) (sq_nonneg _)
  have h := sub_pos.2 l
  --> h : 0 < b - a
  have wb := p b l.le
  --> wb : 0 ≤ w b
  let K := w b*E*5/4/(b-a)
  have k (x y) (x1:a≤x) (x2:x≤b) (y1:a≤y) (y2:y≤b) : w x*(w y*(f y-f x)^2)≤K*((y-x)^2+4/25*(b-a)^2) := by
    have q (x y) (x1:a≤x) (xy:x≤y) (y2:y≤b) : w x*(w y*(f y-f x)^2)≤K*((y-x)^2+4/25*(b-a)^2) := by
      have c1 := IIcs (A:=fun _=>1) (B:=g) (C:=fun t=>g t^2) xy (fun t _ _=>by simp [sq_nonneg])
      --> c1 : II x y g ^ 2 ≤ (II x y fun x => 1) * II x y fun t => g t ^ 2
      rw [IId x y H,show II x y (fun _=>1)=y-x by simp [II]] at c1
      --> c1 : (f y - f x) ^ 2 ≤ (y - x) * II x y fun t => g t ^ 2
      have c2 : w x*II x y (fun t=>g t^2)≤E := by
        rw [←IImul]
        --> ⊢ (II x y fun x_1 => w x * g x_1 ^ 2) ≤ E
        refine (IIle (g:=fun t=>w t*g t^2) xy fun t u _=>mul_le_mul_of_nonneg_right (m u) (sq_nonneg _)).trans ?_
        --> ⊢ (II x y fun t => w t * g t ^ 2) ≤ E
        exact intervalIntegral.integral_mono_interval x1 xy y2 ((ae_restrict_mem measurableSet_Ioc).mono fun t u=>mul_nonneg (p t u.1.le) (sq_nonneg _)) (Continuous.intervalIntegrable (by fun_prop) _ _)
      have wx := p x x1
      --> wx : 0 ≤ w x
      calc _=w y*(w x*(f y-f x)^2) := by ring
        _≤w b*((y-x)*E) := mul_le_mul (m y2) (by nlinarith [mul_le_mul_of_nonneg_left c1 wx,mul_le_mul_of_nonneg_left c2 (sub_nonneg.2 xy)]) (by positivity) wb
        _=K*(4/5*(b-a)*(y-x)) := by simp only [K];/-> ⊢ w b * ((y - x) * E) = w b * E * 5 / 4 / (b - a) * (4 / 5 * (b - a) * (y - x)) -/ field_simp
        _≤_ := mul_le_mul_of_nonneg_left (by linarith [sq_nonneg (y-x-2/5*(b-a))]) (by positivity)
    rcases le_total x y with h|h
    --> h : x ≤ y
    · exact q x y x1 h y2
    --> h : y ≤ x
    · linarith [q y x y1 h x2]
  have := IIle l.le fun x u v=>IIle l.le fun y s t=>k x y u v s t
  --> this : (II a b fun x => II a b fun y => w x * (w y * (f y - f x) ^ 2)) ≤ II a b fun x => II a b fun y => K * ((y - x) ^ 2 + 4 / 25 * (b - a) ^ 2)
  have e (x) := IIpoly (a:=a) (b:=b) (f:=fun y=>(y-x)^2+4/25*(b-a)^2) (x^2+4/25*(b-a)^2) (-2*x) 1 (fun _=>by ring)
  --> e : ∀ (x : ℝ), (II a b fun y => (y - x) ^ 2 + 4 / 25 * (b - a) ^ 2) = (x ^ 2 + 4 / 25 * (b - a) ^ 2) * (b - a) + -2 * x * (b ^ 2 - a ^ 2) / 2 + 1 * (b ^ 3 - a ^ 3) / 3
  simp only [IImul,e,v] at this
  --> this : 2 * ((II a b fun x => w x * f x ^ 2) - (II a b fun x => w x * f x) ^ 2) ≤ K * II a b fun x => (x ^ 2 + 4 / 25 * (b - a) ^ 2) * (b - a) + -2 * x * (b ^ 2 - a ^ 2) / 2 + 1 * (b ^ 3 - a ^ 3) / 3
  conv_rhs at this => rw [IIpoly (4/25*(b-a)^3+(b^3-a^3)/3) (a^2-b^2) (b-a) (fun _=>by ring)]
  --> this : … ≤ K * ((4 / 25 * (b - a) ^ 3 + (b ^ 3 - a ^ 3) / 3) * (b - a) + (a ^ 2 - b ^ 2) * (b ^ 2 - a ^ 2) / 2 + (b - a) * (b ^ 3 - a ^ 3) / 3)
  have e : w b*E=K*(b-a)*4/5 := by simp only [K];/-> ⊢ w b * E = w b * E * 5 / 4 / (b - a) * (b - a) * 4 / 5 -/ field_simp
  linear_combination this/2-(b-a)^3*49/240*e
lemma mkIneq (X:Ax) (m:Monotone X.w) {δ:ℝ→ℝ} {F L R:ℝ} (φ G A B:ℝ→ℝ) (L0:0≤L) (R0:0≤R)
  (cd:Continuous δ) (cA:Continuous A) (cB:Continuous B)
  (dφ:∀ x,HasDerivAt φ (X.w x) x) (dG:∀ x,HasDerivAt G (X.w x*δ x) x)
  (e:φ X.a=0∧G X.a=0∧G X.b=0) (iA:II X.a X.b A=1) (iB:II X.a X.b B=1)
  (H:∀ x,X.a≤x→x≤X.b→|G x|≤F*X.w x∧(0≤A x∧L*(1-φ x)≤A x*X.w x)∧0≤B x∧R*φ x≤B x*X.w x) : Ineq X δ F (X.w X.b*(X.b-X.a)^3*49/240) L R := by
  refine ⟨by have:=X.p _ X.l.le;have:=sub_pos.2 X.l;positivity,L0,R0,fun f g D hg=>⟨poinc X m D hg,?_⟩⟩
  --> f g : ℝ → ℝ;  D : ∀ (x : ℝ), HasDerivAt f (g x) x;  hg : Continuous g
  --> ⊢ (∀ k > 0, 0 ≤ ((Av X fun x => δ x * f x ^ 2) + F * k * Av X fun x => f x ^ 2) + F / k * Av X fun x => g x ^ 2) ∧ L * (Av X f - f X.a) ^ 2 + R * (Av X f - f X.b) ^ 2 ≤ Av X fun x => g x ^ 2
  have hf : Continuous f := continuous_iff_continuousAt.2 fun x=>(D x).continuousAt
  have hφ : Continuous φ := continuous_iff_continuousAt.2 fun x=>(dφ x).continuousAt
  have hG : Continuous G := continuous_iff_continuousAt.2 fun x=>(dG x).continuousAt
  obtain ⟨a,b,w,l,c,p,n⟩:=X
  --> a b : ℝ;  w : ℝ → ℝ;  l : a < b;  c : Continuous w;  p : ∀ (x : ℝ), a ≤ x → 0 ≤ w x;  n : II a b w = 1
  --> m : Monotone { a := a, b := b, w := w, l := l, c := c, p := p, n := n }.w
  --> dφ : ∀ (x : ℝ), HasDerivAt φ ({ a := a, b := b, w := w, l := l, c := c, p := p, n := n }.w x) x
  --> dG : ∀ (x : ℝ), HasDerivAt G ({ a := a, b := b, w := w, l := l, c := c, p := p, n := n }.w x * δ x) x
  --> e : φ { a := a, b := b, w := w, l := l, c := c, p := p, n := n }.a = 0 ∧ G { a := a, b := b, w := w, l := l, c := c, p := p, n := n }.a = 0 ∧ G { a := a, b := b, w := w, l := l, c := c, p := p, n := n }.b = 0
  --> iA : II { a := a, b := b, w := w, l := l, c := c, p := p, n := n }.a { a := a, b := b, w := w, l := l, c := c, p := p, n := n }.b A = 1
  --> iB : II { a := a, b := b, w := w, l := l, c := c, p := p, n := n }.a { a := a, b := b, w := w, l := l, c := c, p := p, n := n }.b B = 1
  --> H : ∀ (x : ℝ), { a := a, b := b, w := w, l := l, c := c, p := p, n := n }.a ≤ x → x ≤ { a := a, b := b, w := w, l := l, c := c, p := p, n := n }.b → |G x| ≤ F * { a := a, b := b, w := w, l := l, c := c, p := p, n := n }.w x ∧ (0 ≤ A x ∧ L * (1 - φ x) ≤ A x * { a := a, b := b, w := w, l := l, c := c, p := p, n := n }.w x) ∧ 0 ≤ B x ∧ R * φ x ≤ B x * { a := a, b := b, w := w, l := l, c := c, p := p, n := n }.w x
  --> ⊢ (long)
  simp only [Av] at *
  --> m : Monotone w;  dφ : ∀ (x : ℝ), HasDerivAt φ (w x) x;  dG : ∀ (x : ℝ), HasDerivAt G (w x * δ x) x
  --> e : φ a = 0 ∧ G a = 0 ∧ G b = 0;  iA : II a b A = 1;  iB : II a b B = 1
  --> H : ∀ (x : ℝ), a ≤ x → x ≤ b → |G x| ≤ F * w x ∧ (0 ≤ A x ∧ L * (1 - φ x) ≤ A x * w x) ∧ 0 ≤ B x ∧ R * φ x ≤ B x * w x
  --> ⊢ (∀ k > 0, 0 ≤ ((II a b fun x => w x * (δ x * f x ^ 2)) + F * k * II a b fun x => w x * f x ^ 2) + F / k * II a b fun x => w x * g x ^ 2) ∧ L * ((II a b fun x => w x * f x) - f a) ^ 2 + R * ((II a b fun x => w x * f x) - f b) ^ 2 ≤ II a b fun x => w x * g x ^ 2
  constructor
  --> ⊢ ∀ k > 0, 0 ≤ ((II a b fun x => w x * (δ x * f x ^ 2)) + F * k * II a b fun x => w x * f x ^ 2) + F / k * II a b fun x => w x * g x ^ 2
  · intro k hk
    --> k : ℝ;  hk : k > 0
    have z := IId a b fun x=>(dG x).fun_mul ((D x).fun_mul (D x))
    --> z : (II a b fun x => w x * δ x * (f x * f x) + G x * (g x * f x + f x * g x)) = G b * (f b * f b) - G a * (f a * f a)
    simp only [e,zero_mul,sub_zero] at z
    --> z : (II a b fun x => w x * δ x * (f x * f x) + G x * (g x * f x + f x * g x)) = 0
    rw [←IImul,←IImul,←IIadd (by fun_prop) (by fun_prop),←IIadd (by fun_prop) (by fun_prop),←z]
    --> ⊢ (II a b fun x => w x * δ x * (f x * f x) + G x * (g x * f x + f x * g x)) ≤ II a b fun x => w x * (δ x * f x ^ 2) + F * k * (w x * f x ^ 2) + F / k * (w x * g x ^ 2)
    refine IIle l.le fun x u v=>?_
    --> x : ℝ;  u : a ≤ x;  v : x ≤ b
    --> ⊢ w x * δ x * (f x * f x) + G x * (g x * f x + f x * g x) ≤ w x * (δ x * f x ^ 2) + F * k * (w x * f x ^ 2) + F / k * (w x * g x ^ 2)
    obtain ⟨s,t⟩ := abs_le.1 (H x u v).1
    --> s : -(F * w x) ≤ G x;  t : G x ≤ F * w x
    refine le_of_mul_le_mul_left ?_ hk
    --> ⊢ k * (w x * δ x * (f x * f x) + G x * (g x * f x + f x * g x)) ≤ k * (… + F / k * (w x * g x ^ 2))
    have e : k*(F/k)=F := by field_simp
    linear_combination (mul_nonneg (sub_nonneg.2 s) (sq_nonneg (k*f x-g x)))/2+(mul_nonneg (sub_nonneg.2 t) (sq_nonneg (k*f x+g x)))/2-w x*g x^2*e
  --> ⊢ L * ((II a b fun x => w x * f x) - f a) ^ 2 + R * ((II a b fun x => w x * f x) - f b) ^ 2 ≤ II a b fun x => w x * g x ^ 2
  have pb : φ b=1 := by linarith [IId a b dφ,e.1]
  have q (ψ A:ℝ→ℝ) (L:ℝ) (L0:0≤L) (_:Continuous ψ) (_:Continuous A) (h:∀ x,a≤x→x≤b→0≤ψ x∧0≤A x∧L*ψ x≤A x*w x) : L*II a b (fun x=>ψ x*g x)^2≤II a b A*II a b fun x=>ψ x*w x*g x^2 := by
    rw [←sq_sqrt L0,←mul_pow,←IImul]
    --> ⊢ (II a b fun x => √L * (ψ x * g x)) ^ 2 ≤ II a b A * II a b fun x => ψ x * w x * g x ^ 2
    refine IIcs l.le fun x u v=>?_
    --> x : ℝ;  u : a ≤ x;  v : x ≤ b
    --> ⊢ 0 ≤ A x ∧ 0 ≤ ψ x * w x * g x ^ 2 ∧ (√L * (ψ x * g x)) ^ 2 ≤ A x * (ψ x * w x * g x ^ 2)
    obtain ⟨r,s,t⟩:=h x u v
    --> r : 0 ≤ ψ x;  s : 0 ≤ A x;  t : L * ψ x ≤ A x * w x
    have:=p x u
    --> this : 0 ≤ w x
    refine ⟨s,by positivity,?_⟩
    --> ⊢ (√L * (ψ x * g x)) ^ 2 ≤ A x * (ψ x * w x * g x ^ 2)
    rw [mul_pow,sq_sqrt L0];/-> ⊢ L * (ψ x * g x) ^ 2 ≤ A x * (ψ x * w x * g x ^ 2) -/ linarith [mul_le_mul_of_nonneg_left t (mul_nonneg r (sq_nonneg (g x)))]
  have q1 := q φ B R R0 hφ cB fun x u v=>⟨by linarith [IId a x dφ,e.1,IIpos u fun t h _=>p t h],(H x u v).2.2⟩
  --> q1 : R * (II a b fun x => φ x * g x) ^ 2 ≤ II a b B * II a b fun x => φ x * w x * g x ^ 2
  have q2 := q (fun x=>1-φ x) A L L0 (by fun_prop) cA fun x u v=>⟨by linarith [IId x b dφ,IIpos v fun t h _=>p t (u.trans h)],(H x u v).2.1⟩
  --> q2 : L * (II a b fun x => (1 - φ x) * g x) ^ 2 ≤ II a b A * II a b fun x => (1 - φ x) * w x * g x ^ 2
  have z := IId a b fun x=>(dφ x).fun_mul (D x)
  --> z : (II a b fun x => w x * f x + φ x * g x) = φ b * f b - φ a * f a
  rw [IIadd (by fun_prop) (by fun_prop),pb,e.1] at z
  --> z : ((II a b fun x => w x * f x) + II a b fun x => φ x * g x) = 1 * f b - 0 * f a
  have s (u:ℝ→ℝ) (_:Continuous u) : II a b (fun x=>(1-φ x)*u x)=II a b u-II a b fun x=>φ x*u x := by
    rw [eq_sub_iff_add_eq,←IIadd (by fun_prop) (by fun_prop)];/-> ⊢ (II a b fun x => (1 - φ x) * u x + φ x * u x) = II a b u -/ exact IIeq fun _=>by ring
  simp only [mul_assoc,iA,iB] at q1 q2
  --> q1 : R * (II a b fun x => φ x * g x) ^ 2 ≤ 1 * II a b fun x => φ x * (w x * g x ^ 2)
  --> q2 : L * (II a b fun x => (1 - φ x) * g x) ^ 2 ≤ 1 * II a b fun x => (1 - φ x) * (w x * g x ^ 2)
  rw [s _ hg,s _ (by fun_prop),IId a b D] at q2
  --> q2 : L * (f b - f a - II a b fun x => φ x * g x) ^ 2 ≤ 1 * ((II a b fun x => w x * g x ^ 2) - II a b fun x => φ x * (w x * g x ^ 2))
  rw [eq_sub_of_add_eq' z] at q1 q2
  --> q1 : R * (1 * f b - 0 * f a - II a b fun x => w x * f x) ^ 2 ≤ 1 * II a b fun x => φ x * (w x * g x ^ 2)
  --> q2 : L * (f b - f a - (1 * f b - 0 * f a - II a b fun x => w x * f x)) ^ 2 ≤ …
  linarith
def AZ (l:a<b) : Ax := ⟨a,b,fun _=>1/(b-a),l,by fun_prop,fun _ _=>by have:=sub_pos.2 l;positivity,by simp [II,(sub_pos.2 l).ne']⟩
def AR (p:0≤a) (l:a<b) : Ax := have h:0<b^2-a^2 := by nlinarith
  ⟨a,b,fun x=>x/((b^2-a^2)/2),l,by fun_prop,fun _ u=>by have:=p.trans u;positivity,by simp [II,h.ne']⟩
lemma dd {x:ℝ} (h:deriv f x=c) (k:DifferentiableAt ℝ f x:=by fun_prop) : HasDerivAt f c x := h ▸ k.hasDerivAt
lemma inZ (l:a<b) (γ:ℝ) : Ineq (AZ l) (fun x=>γ*(x-(a+b)/2)) (|γ| *(b-a)^2/8) (1/(b-a)*(b-a)^3*49/240) (2/(b-a)^2) (2/(b-a)^2) := by
  have h:=sub_pos.2 l
  --> h : 0 < b - a
  have D (x c:ℝ) := (hasDerivAt_id' x).sub_const c
  --> D : ∀ (x c : ℝ), HasDerivAt (fun x => x - c) 1 x
  refine mkIneq (AZ l) monotone_const (fun x=>(x-a)/(b-a)) (fun x=>γ*((x-a)*(x-b)/(2*(b-a)))) (fun x=>2/(b-a)^2*(b-x)) (fun x=>2/(b-a)^2*(x-a)) (by positivity) (by positivity) (by fun_prop) (by fun_prop) (by fun_prop) (fun x=>(D x a).div_const _) ?_ ?_ ?_ ?_ ?_ <;> simp only [AZ]
  --> ⊢ ∀ (x : ℝ), HasDerivAt (fun x => γ * ((x - a) * (x - b) / (2 * (b - a)))) (1 / (b - a) * (γ * (x - (a + b) / 2))) x
  · exact fun x=>((((D x a).fun_mul (D x b)).div_const _).const_mul γ).congr_deriv (by field_simp;/-> x : ℝ  ⊢ γ * (x - b + (x - a)) = γ * (x * 2 - (a + b)) -/ ring)
  --> ⊢ (a - a) / (b - a) = 0 ∧ γ * ((a - a) * (a - b) / (2 * (b - a))) = 0 ∧ γ * ((b - a) * (b - b) / (2 * (b - a))) = 0
  · simp
  --> ⊢ (II a b fun x => 2 / (b - a) ^ 2 * (b - x)) = 1
  · rw [IImul,IIpoly b (-1) 0 fun _=>by ring];field_simp;/-> ⊢ (2 * b * (b - a) + -(b ^ 2 - a ^ 2)) * 3 + 2 * 0 * (b ^ 3 - a ^ 3) = (b - a) ^ 2 * 3 -/ ring
  --> ⊢ (II a b fun x => 2 / (b - a) ^ 2 * (x - a)) = 1
  · rw [IImul,IIpoly (-a) 1 0 fun _=>by ring];field_simp;/-> ⊢ (-(2 * a * (b - a)) + (b ^ 2 - a ^ 2)) * 3 + 2 * 0 * (b ^ 3 - a ^ 3) = (b - a) ^ 2 * 3 -/ ring
  --> ⊢ ∀ (x : ℝ), a ≤ x → x ≤ b → |γ * ((x - a) * (x - b) / (2 * (b - a)))| ≤ |γ| * (b - a) ^ 2 / 8 * (1 / (b - a)) ∧ (0 ≤ 2 / (b - a) ^ 2 * (b - x) ∧ 2 / (b - a) ^ 2 * (1 - (x - a) / (b - a)) ≤ 2 / (b - a) ^ 2 * (b - x) * (1 / (b - a))) ∧ 0 ≤ 2 / (b - a) ^ 2 * (x - a) ∧ 2 / (b - a) ^ 2 * ((x - a) / (b - a)) ≤ 2 / (b - a) ^ 2 * (x - a) * (1 / (b - a))
  intro x u v
  --> x : ℝ;  u : a ≤ x;  v : x ≤ b
  have u:=sub_nonneg.2 u;have v:=sub_nonneg.2 v
  --> u : 0 ≤ x - a;  v : 0 ≤ b - x
  refine ⟨?_,⟨by positivity,le_of_eq (by field_simp;ring)⟩,by positivity,le_of_eq (by ring)⟩
  --> ⊢ |γ * ((x - a) * (x - b) / (2 * (b - a)))| ≤ |γ| * (b - a) ^ 2 / 8 * (1 / (b - a))
  rw [abs_mul,abs_div,abs_of_nonpos (a:=(x-a)*(x-b)) (by nlinarith),abs_of_pos (a:=2*(b-a)) (by positivity)]
  --> ⊢ |γ| * (-((x - a) * (x - b)) / (2 * (b - a))) ≤ |γ| * (b - a) ^ 2 / 8 * (1 / (b - a))
  calc _≤|γ| *((b-a)^2/4/(2*(b-a))) := by gcongr;/-> ⊢ -((x - a) * (x - b)) ≤ (b - a) ^ 2 / 4 -/ linarith [sq_nonneg (2*x-a-b)]
    _=_ := by field_simp;/-> ⊢ |γ| * 8 = |γ| * 4 * 2 -/ ring
lemma inR (p:0≤a) (l:a<b) (γ:ℝ) : Ineq (AR p l) (fun x=>γ*(x^2-(a^2+b^2)/2)) (|γ| *(b-a)^2*b/4) (b/((b^2-a^2)/2)*(b-a)^3*49/240) (4*a/((b-a)^2*(a+b))) (4*(a+b)/((b-a)^2*(3*a+b))) := by
  have h:=sub_pos.2 l
  --> h : 0 < b - a
  have b0:=p.trans_lt l
  --> b0 : 0 < b
  have h2:0<b^2-a^2 := by nlinarith
  have D (x c:ℝ) := (hasDerivAt_pow 2 x).sub_const c
  --> D : ∀ (x c : ℝ), HasDerivAt (fun x => x ^ 2 - c) (↑2 * x ^ (2 - 1)) x
  refine mkIneq (AR p l) (fun x y h=>by simp only [AR];gcongr) (fun x=>(x^2-a^2)/(b^2-a^2)) (fun x=>γ*((x^2-a^2)*(x^2-b^2)/(2*(b^2-a^2)))) (fun x=>2/(b-a)^2*(b-x)) (fun x=>2/((b-a)^2*(3*a+b)*(a+b))*(x*(a+b)^2-4*a^2*(a+b-x))) (by positivity) (by positivity) (by fun_prop) (by fun_prop) (by fun_prop) ?_ ?_ ?_ ?_ ?_ ?_ <;> simp only [AR]
  --> ⊢ ∀ (x : ℝ), HasDerivAt (fun x => (x ^ 2 - a ^ 2) / (b ^ 2 - a ^ 2)) (x / ((b ^ 2 - a ^ 2) / 2)) x
  · exact fun x=>((D x _).div_const _).congr_deriv (by norm_num;/-> x : ℝ  ⊢ 2 * x / (b ^ 2 - a ^ 2) = x / ((b ^ 2 - a ^ 2) / 2) -/ field_simp)
  --> ⊢ ∀ (x : ℝ), HasDerivAt (fun x => γ * ((x ^ 2 - a ^ 2) * (x ^ 2 - b ^ 2) / (2 * (b ^ 2 - a ^ 2)))) (x / ((b ^ 2 - a ^ 2) / 2) * (γ * (x ^ 2 - (a ^ 2 + b ^ 2) / 2))) x
  · exact fun x=>((((D x _).fun_mul (D x _)).div_const _).const_mul γ).congr_deriv (by norm_num;field_simp;/-> x : ℝ  ⊢ γ * x * (x ^ 2 - b ^ 2 + (x ^ 2 - a ^ 2)) = γ * x * (2 * x ^ 2 - (a ^ 2 + b ^ 2)) -/ ring)
  --> ⊢ (a ^ 2 - a ^ 2) / (b ^ 2 - a ^ 2) = 0 ∧ γ * ((a ^ 2 - a ^ 2) * (a ^ 2 - b ^ 2) / (2 * (b ^ 2 - a ^ 2))) = 0 ∧ γ * ((b ^ 2 - a ^ 2) * (b ^ 2 - b ^ 2) / (2 * (b ^ 2 - a ^ 2))) = 0
  · simp
  --> ⊢ (II a b fun x => 2 / (b - a) ^ 2 * (b - x)) = 1
  · rw [IImul,IIpoly b (-1) 0 fun _=>by ring];field_simp;ring
  --> ⊢ (II a b fun x => 2 / ((b - a) ^ 2 * (3 * a + b) * (a + b)) * (x * (a + b) ^ 2 - 4 * a ^ 2 * (a + b - x))) = 1
  · rw [IImul,IIpoly (-4*a^2*(a+b)) ((a+b)^2+4*a^2) 0 fun _=>by ring];field_simp;/-> ⊢ 3 * (-(2 * a ^ 2 * (b - a) * (a + b) * 4) + ((a + b) ^ 2 + a ^ 2 * 4) * (b ^ 2 - a ^ 2)) + 2 * 0 * (b ^ 3 - a ^ 3) = (b - a) ^ 2 * 3 * (a * 3 + b) * (a + b) -/ ring
  intro x u v
  --> x : ℝ;  u : a ≤ x;  v : x ≤ b  ⊢ (long)
  have x0:=p.trans u
  --> x0 : 0 ≤ x  ⊢ (long)
  have u':=sub_nonneg.2 u;have v':=sub_nonneg.2 v
  --> u' : 0 ≤ x - a;  v' : 0 ≤ b - x  ⊢ (long)
  refine ⟨?_,⟨by positivity,?_⟩,mul_nonneg (by positivity) ?_,?_⟩
  --> ⊢ |γ * ((x ^ 2 - a ^ 2) * (x ^ 2 - b ^ 2) / (2 * (b ^ 2 - a ^ 2)))| ≤ |γ| * (b - a) ^ 2 * b / 4 * (x / ((b ^ 2 - a ^ 2) / 2))
  · rw [abs_mul,abs_div,abs_of_nonpos (a:=(x^2-a^2)*(x^2-b^2)) (mul_nonpos_of_nonneg_of_nonpos (by nlinarith) (by nlinarith)),abs_of_pos (a:=2*(b^2-a^2)) (by positivity)]
    --> ⊢ |γ| * (-((x ^ 2 - a ^ 2) * (x ^ 2 - b ^ 2)) / (2 * (b ^ 2 - a ^ 2))) ≤ …
    calc _=|γ| *(((x-a)*(b-x))*((x+a)*(x+b))/(2*(b^2-a^2))) := by ring
      _≤|γ| *((b-a)^2/4*((x+x)*(b+b))/(2*(b^2-a^2))) := by gcongr;/-> ⊢ (x - a) * (b - x) ≤ (b - a) ^ 2 / 4 -/ linarith [sq_nonneg (2*x-a-b)]
      _=_ := by field_simp;/-> ⊢ |γ| * x * (1 + 1) ^ 2 = |γ| * x * 2 ^ 2 -/ ring
  --> ⊢ 4 * a / ((b - a) ^ 2 * (a + b)) * (1 - (x ^ 2 - a ^ 2) / (b ^ 2 - a ^ 2)) ≤ 2 / (b - a) ^ 2 * (b - x) * (x / ((b ^ 2 - a ^ 2) / 2))
  · rw [←sub_nonneg]
    --> ⊢ 0 ≤ … - 4 * a / ((b - a) ^ 2 * (a + b)) * (1 - (x ^ 2 - a ^ 2) / (b ^ 2 - a ^ 2))
    calc 0≤4*b*(b-x)*(x-a)/((b-a)^2*(a+b)*(b^2-a^2)) := by positivity
      _=_ := by field_simp;/-> ⊢ 4 * b * (b - x) * (x - a) = x * (b - x) * (a + b) * 2 ^ 2 - 4 * a * (b ^ 2 - a ^ 2 - (x ^ 2 - a ^ 2)) -/ ring
  --> ⊢ 0 ≤ x * (a + b) ^ 2 - 4 * a ^ 2 * (a + b - x)
  · have : 0≤(x-a)*((a+b)^2+4*a^2)+a*(b-a)^2 := by positivity
    linarith
  --> ⊢ 4 * (a + b) / ((b - a) ^ 2 * (3 * a + b)) * ((x ^ 2 - a ^ 2) / (b ^ 2 - a ^ 2)) ≤ 2 / ((b - a) ^ 2 * (3 * a + b) * (a + b)) * (x * (a + b) ^ 2 - 4 * a ^ 2 * (a + b - x)) * (x / ((b ^ 2 - a ^ 2) / 2))
  · rw [←sub_nonneg]
    --> ⊢ 0 ≤ … - 4 * (a + b) / ((b - a) ^ 2 * (3 * a + b)) * ((x ^ 2 - a ^ 2) / (b ^ 2 - a ^ 2))
    calc 0≤4*a^2*(2*x-a-b)^2/((b-a)^2*(a+b)*(3*a+b)*(b^2-a^2)) := by positivity
      _=_ := by field_simp;/-> ⊢ 4 * a ^ 2 * (2 * x - a - b) ^ 2 = 2 ^ 2 * x * … - 4 * (a + b) ^ 2 * (x ^ 2 - a ^ 2) -/ ring
def A2 (X Y:Ax) (f:ℝ→ℝ→ℝ) := Av Y fun y=>Av X fun x=>f x y
lemma half {δ:ℝ→ℝ} {F C L R k:ℝ} (I:Ineq X δ F C L R) (Y:Ax) (f g:ℝ→ℝ→ℝ) (hk:0<k) (cd:Continuous δ) (hf:Continuous fun p:ℝ×ℝ=>f p.1 p.2) (hg:Continuous fun p:ℝ×ℝ=>g p.1 p.2) (D:∀ x y,HasDerivAt (f · y) (g x y) x) :
  A2 X Y (fun x y=>f x y^2)≤Av Y (fun y=>Av X (f · y)^2)+C*A2 X Y (fun x y=>g x y^2) ∧
  Av X (fun x=>Av Y (f x ·)^2)≤A2 X Y f^2+C*A2 X Y (fun x y=>g x y^2) ∧
  0≤A2 X Y (fun x y=>δ x*f x y^2)+F*k*A2 X Y (fun x y=>f x y^2)+F/k*A2 X Y (fun x y=>g x y^2) ∧
  L*(A2 X Y f-Av Y (f X.a ·))^2+R*(A2 X Y f-Av Y (f X.b ·))^2≤A2 X Y (fun x y=>g x y^2) := by
  obtain ⟨C0,L0,R0,I⟩:=I
  --> C0 : 0 ≤ C;  L0 : 0 ≤ L;  R0 : 0 ≤ R
  --> I : ∀ (f g : ℝ → ℝ), (∀ (x : ℝ), HasDerivAt f (g x) x) → Continuous g → ((Av X fun x => f x ^ 2) ≤ Av X f ^ 2 + C * Av X fun x => g x ^ 2) ∧ (∀ k > 0, 0 ≤ ((Av X fun x => δ x * f x ^ 2) + F * k * Av X fun x => f x ^ 2) + F / k * Av X fun x => g x ^ 2) ∧ L * (Av X f - f X.a) ^ 2 + R * (Av X f - f X.b) ^ 2 ≤ Av X fun x => g x ^ 2
  have J (y) := I (f · y) (g · y) (D · y) (by fun_prop)
  --> J : ∀ (y : ℝ), ((Av X fun x => f x y ^ 2) ≤ (Av X fun x => f x y) ^ 2 + C * Av X fun x => g x y ^ 2) ∧ (∀ k > 0, 0 ≤ ((Av X fun x => δ x * f x y ^ 2) + F * k * Av X fun x => f x y ^ 2) + F / k * Av X fun x => g x y ^ 2) ∧ L * ((Av X fun x => f x y) - f X.a y) ^ 2 + R * ((Av X fun x => f x y) - f X.b y) ^ 2 ≤ Av X fun x => g x y ^ 2
  unfold A2
  refine ⟨?_,?_,?_,?_⟩
  --> ⊢ (Av Y fun y => Av X fun x => (fun x y => f x y ^ 2) x y) ≤ … + C * Av Y fun y => Av X fun x => (fun x y => g x y ^ 2) x y
  · simpa (disch:=fun_prop) only [Avadd,Avmul] using Avle Y fun y _ _=>(J y).1
  --> ⊢ … ≤ (Av Y fun y => Av X fun x => f x y) ^ 2 + C * Av Y fun y => Av X fun x => (fun x y => g x y ^ 2) x y
  · have := (I (fun x=>Av Y (f x ·)) (fun x=>Av Y (g x ·)) (fun x=>IIder Y.l.le (fun x y=>(D x y).const_mul (Y.w y)) x (Y.c.snd'.mul hf) (Y.c.snd'.mul hg)) (by fun_prop)).1
    --> this : (Av X fun x => (Av Y fun x_1 => f x x_1) ^ 2) ≤ (Av X fun x => Av Y fun x_1 => f x x_1) ^ 2 + C * Av X fun x => (Av Y fun x_1 => g x x_1) ^ 2
    rw [←Avswap X Y f,←Avswap X Y fun x y=>g x y^2]
    --> ⊢ … ≤ (Av X fun x => Av Y fun y => f x y) ^ 2 + C * Av X fun x => Av Y fun y => g x y ^ 2
    refine this.trans ?_
    --> ⊢ ((Av X fun x => Av Y fun x_1 => f x x_1) ^ 2 + C * Av X fun x => (Av Y fun x_1 => g x x_1) ^ 2) ≤ …
    gcongr
    --> ⊢ (Av X fun x => (Av Y fun x_1 => g x x_1) ^ 2) ≤ Av X fun x => Av Y fun y => g x y ^ 2
    exact Avle X fun x _ _=>Avsq Y (g x ·)
  --> ⊢ 0 ≤ ((Av Y fun y => Av X fun x => (fun x y => δ x * f x y ^ 2) x y) + F * k * Av Y fun y => Av X fun x => (fun x y => f x y ^ 2) x y) + F / k * Av Y fun y => Av X fun x => (fun x y => g x y ^ 2) x y
  · simpa (disch:=fun_prop) only [Avadd,Avmul,Avk] using Avle Y fun y _ _=>(J y).2.1 k hk
  --> ⊢ L * ((Av Y fun y => Av X fun x => f x y) - Av Y fun x => f X.a x) ^ 2 + R * ((Av Y fun y => Av X fun x => f x y) - Av Y fun x => f X.b x) ^ 2 ≤ Av Y fun y => Av X fun x => (fun x y => g x y ^ 2) x y
  · refine le_trans ?_ (Avle Y fun y _ _=>(J y).2.2)
    --> ⊢ … ≤ Av Y fun y => L * ((Av X fun x => f x y) - f X.a y) ^ 2 + R * ((Av X fun x => f x y) - f X.b y) ^ 2
    rw [Avadd (by fun_prop) (by fun_prop),Avmul,Avmul,←Avsub (by fun_prop) (by fun_prop),←Avsub (by fun_prop) (by fun_prop)]
    --> ⊢ L * (Av Y fun x => (Av X fun x_1 => f x_1 x) - f X.a x) ^ 2 + R * (Av Y fun x => (Av X fun x_1 => f x_1 x) - f X.b x) ^ 2 ≤ (L * Av Y fun y => …) + R * Av Y fun y => …
    gcongr <;> exact Avsq Y _
lemma cell {δ δ':ℝ→ℝ} {F C L R F' C' L' R' k v vc k1 k2 T:ℝ} (I:Ineq X δ F C L R) (J:Ineq Y δ' F' C' L' R') (f g h V:ℝ→ℝ→ℝ) (hk:0<k)
  (D:∀ x y,HasDerivAt (f · y) (g x y) x) (D':∀ y x,HasDerivAt (f x ·) (h x y) y)
  (H:∀ y,Y.a≤y→y≤Y.b→∀ x,X.a≤x→x≤X.b→v+δ x+δ' y≤V x y)
  (e:vc=v-k*(F+F')) (e1:k1=T-F/k+min vc 0*C) (e2:k2=T-F'/k+min vc 0*C') (p1:0<k1) (p2:0<k2)
  (cd:Continuous δ:=by fun_prop) (cd':Continuous δ':=by fun_prop) (hf:Continuous fun p:ℝ×ℝ=>f p.1 p.2:=by fun_prop) (hg:Continuous fun p:ℝ×ℝ=>g p.1 p.2:=by fun_prop) (hh:Continuous fun p:ℝ×ℝ=>h p.1 p.2:=by fun_prop) (hV:Continuous fun p:ℝ×ℝ=>V p.1 p.2:=by fun_prop) :
  vc*A2 X Y f^2+k1*(L*(A2 X Y f-Av Y (f X.a ·))^2+R*(A2 X Y f-Av Y (f X.b ·))^2)+k2*(L'*(A2 X Y f-Av X (f · Y.a))^2+R'*(A2 X Y f-Av X (f · Y.b))^2)≤A2 X Y fun x y=>T*g x y^2+T*h x y^2+V x y*f x y^2 := by
  obtain ⟨a1,-,a3,a4⟩ := half I Y f g hk cd hf hg D
  --> a1 : (A2 X Y fun x y => f x y ^ 2) ≤ (Av Y fun y => (Av X fun x => f x y) ^ 2) + C * A2 X Y fun x y => g x y ^ 2
  --> a3 : 0 ≤ ((A2 X Y fun x y => δ x * f x y ^ 2) + F * k * A2 X Y fun x y => f x y ^ 2) + F / k * A2 X Y fun x y => g x y ^ 2
  --> a4 : L * (A2 X Y f - Av Y fun x => f X.a x) ^ 2 + R * (A2 X Y f - Av Y fun x => f X.b x) ^ 2 ≤ A2 X Y fun x y => g x y ^ 2
  obtain ⟨-,b2,b3,b4⟩ := half J X (fun y x=>f x y) (fun y x=>h x y) hk cd' (by fun_prop) (by fun_prop) D'
  --> b2 : (Av Y fun x => (Av X fun x_1 => f x_1 x) ^ 2) ≤ (A2 Y X fun y x => f x y) ^ 2 + C' * A2 Y X fun x y => h y x ^ 2
  --> b3 : 0 ≤ ((A2 Y X fun x y => δ' x * f y x ^ 2) + F' * k * A2 Y X fun x y => f y x ^ 2) + F' / k * A2 Y X fun x y => h y x ^ 2
  --> b4 : L' * ((A2 Y X fun y x => f x y) - Av X fun x => f x Y.a) ^ 2 + R' * ((A2 Y X fun y x => f x y) - Av X fun x => f x Y.b) ^ 2 ≤ A2 Y X fun x y => h y x ^ 2
  unfold A2 at *
  --> a1 : (Av Y fun y => Av X fun x => (fun x y => f x y ^ 2) x y) ≤ … + C * Av Y fun y => Av X fun x => (fun x y => g x y ^ 2) x y
  --> a3 : 0 ≤ ((Av Y fun y => Av X fun x => (fun x y => δ x * f x y ^ 2) x y) + F * k * Av Y fun y => Av X fun x => (fun x y => f x y ^ 2) x y) + F / k * Av Y fun y => Av X fun x => (fun x y => g x y ^ 2) x y
  --> a4 : L * ((Av Y fun y => Av X fun x => f x y) - Av Y fun x => f X.a x) ^ 2 + R * ((Av Y fun y => Av X fun x => f x y) - Av Y fun x => f X.b x) ^ 2 ≤ Av Y fun y => Av X fun x => (fun x y => g x y ^ 2) x y
  --> b2 : … ≤ (Av X fun y => Av Y fun x => (fun y x => f x y) x y) ^ 2 + C' * Av X fun y => Av Y fun x => (fun x y => h y x ^ 2) x y
  --> b3 : 0 ≤ ((Av X fun y => Av Y fun x => (fun x y => δ' x * f y x ^ 2) x y) + F' * k * Av X fun y => Av Y fun x => (fun x y => f y x ^ 2) x y) + F' / k * Av X fun y => Av Y fun x => (fun x y => h y x ^ 2) x y
  --> b4 : L' * ((Av X fun y => Av Y fun x => (fun y x => f x y) x y) - Av X fun x => f x Y.a) ^ 2 + R' * ((Av X fun y => Av Y fun x => (fun y x => f x y) x y) - Av X fun x => f x Y.b) ^ 2 ≤ Av X fun y => Av Y fun x => (fun x y => h y x ^ 2) x y
  --> ⊢ vc * (Av Y fun y => Av X fun x => f x y) ^ 2 + k1 * (L * ((Av Y fun y => Av X fun x => f x y) - Av Y fun x => f X.a x) ^ 2 + R * ((Av Y fun y => Av X fun x => f x y) - Av Y fun x => f X.b x) ^ 2) + k2 * (L' * ((Av Y fun y => Av X fun x => f x y) - Av X fun x => f x Y.a) ^ 2 + R' * ((Av Y fun y => Av X fun x => f x y) - Av X fun x => f x Y.b) ^ 2) ≤ Av Y fun y => Av X fun x => (fun x y => …) x y
  simp only [Avswap X Y f,Avswap X Y fun x y=>f x y^2,Avswap X Y fun x y=>h x y^2,Avswap X Y fun x y=>δ' y*f x y^2] at b2 b3 b4
  --> b2 : … ≤ (Av Y fun y => Av X fun x => f x y) ^ 2 + C' * Av Y fun y => Av X fun x => h x y ^ 2
  --> b3 : 0 ≤ ((Av Y fun y => Av X fun x => δ' y * f x y ^ 2) + F' * k * Av Y fun y => Av X fun x => f x y ^ 2) + F' / k * Av Y fun y => Av X fun x => h x y ^ 2
  --> b4 : L' * ((Av Y fun y => Av X fun x => f x y) - Av X fun x => f x Y.a) ^ 2 + R' * ((Av Y fun y => Av X fun x => f x y) - Av X fun x => f x Y.b) ^ 2 ≤ Av Y fun y => Av X fun x => h x y ^ 2
  have P := Avle Y fun y a b=>Avle X fun x c d=>mul_le_mul_of_nonneg_right (H y a b x c d) (sq_nonneg (f x y))
  --> P : (Av Y fun y => Av X fun x => (v + δ x + δ' y) * f x y ^ 2) ≤ Av Y fun y => Av X fun x => V x y * f x y ^ 2
  have j := (Avsq Y fun y=>Av X (f · y)).trans (Avle Y fun y _ _=>Avsq X (f · y))
  --> j : (Av Y fun y => Av X fun x => f x y) ^ 2 ≤ Av Y fun y => Av X fun x => f x y ^ 2
  simp only [add_mul] at P
  --> P : (Av Y fun y => Av X fun x => v * f x y ^ 2 + δ x * f x y ^ 2 + δ' y * f x y ^ 2) ≤ …
  simp (disch:=fun_prop) only [Avadd,Avmul] at P b3 ⊢
  --> P : (((v * Av Y fun x => Av X fun x_1 => f x_1 x ^ 2) + Av Y fun x => Av X fun x_1 => δ x_1 * f x_1 x ^ 2) + Av Y fun x => δ' x * Av X fun x_1 => f x_1 x ^ 2) ≤ …
  --> b3 : 0 ≤ ((Av Y fun y => δ' y * Av X fun x => f x y ^ 2) + …) + …
  --> ⊢ … ≤ ((T * Av Y fun x => Av X fun x_1 => g x_1 x ^ 2) + T * Av Y fun x => Av X fun x_1 => h x_1 x ^ 2) + Av Y fun x => Av X fun x_1 => V x_1 x * f x_1 x ^ 2
  grw [a4,b4]
  --> ⊢ ((… + k1 * Av Y fun y => Av X fun x => (fun x y => g x y ^ 2) x y) + k2 * Av Y fun y => Av X fun x => h x y ^ 2) ≤ …
  rw [show v=vc+k*(F+F') by linarith] at P
  --> P : ((((vc + k * (F + F')) * …) + …) + …) ≤ …
  rw [e1,e2]
  --> ⊢ ((… + (T - F / k + min vc 0 * C) * …) + (T - F' / k + min vc 0 * C') * …) ≤ …
  rcases le_total vc 0 with s|s
  --> s : vc ≤ 0
  · rw [min_eq_left s];/-> ⊢ ((… + (T - F / k + vc * C) * …) + (T - F' / k + vc * C') * …) ≤ … -/ linarith [mul_le_mul_of_nonpos_left a1 s,mul_le_mul_of_nonpos_left b2 s]
  --> s : 0 ≤ vc
  · rw [min_eq_right s];/-> ⊢ ((… + (T - F / k + 0 * C) * …) + (T - F' / k + 0 * C') * …) ≤ … -/ linarith [mul_le_mul_of_nonneg_left j s]
end
end

-- Module Mat
section
noncomputable section
open QM Finset Real
lemma ldl (N B K:ℕ) (hB:0<B) (A:ℕ→ℕ→ℝ) (T:ℕ→ℝ) (sy:∀ i j,A i j=A j i) (bd:∀ i j,j+B< i →A i j=0)
 (hT:∀ t,T t=let i:=t/(B+1);let j:=i+t%(B+1)-B;if t=0 then 0 else A i j-∑ s∈range (min j (t%(B+1))),T (t-1-s)*T (t-1-((i-j)*B+s))/T (t-1-((i-j)*B+s+(s+1)*B)))
 (nz:∀ i<N,T (i*B+i+B)≠0) (ct:∑ i∈range N,(if T (i*B+i+B)<0 then 1 else 0)≤K) : IndexLE (fun _=>True) (quad N A) K := by
  let W i j := if j≤ i∧i≤j+B then T (i*B+j+B) else 0
  let D i := T (i*B+i+B)
  have f (i j) (hi:i<N) (ji:j≤ i) : A i j=∑ k∈range N,W i k*W j k/D k := by
    by_cases b:j+B< i
    --> b : j + B < i
    · rw [bd i j b,sum_eq_zero];intro k _;simp only [W];/-> k : ℕ;  a✝ : k ∈ range N  ⊢ ((if k ≤ i ∧ i ≤ k + B then T (i * B + k + B) else 0) * if k ≤ j ∧ j ≤ k + B then T (j * B + k + B) else 0) / D k = 0 -/ split_ifs <;> first | omega | simp
    --> b : ¬j + B < i
    obtain ⟨r,hr⟩ := Nat.exists_eq_add_of_le (not_lt.1 b)
    --> r : ℕ;  hr : j + B = i + r
    have dm : (i*B+j+B)/(B+1)=i∧(i*B+j+B)%(B+1)=r := (Nat.div_mod_unique (by omega)).2 ⟨by linarith,by omega⟩
    have t := hT (i*B+j+B)
    --> t : T (i * B + j + B) = let i_1 := (i * B + j + B) / (B + 1); let j_1 := i_1 + (i * B + j + B) % (B + 1) - B; if i * B + j + B = 0 then 0 else A i_1 j_1 - ∑ s ∈ range (min j_1 ((i * B + j + B) % (B + 1))), T (i * B + j + B - 1 - s) * T (i * B + j + B - 1 - ((i_1 - j_1) * B + s)) / T (i * B + j + B - 1 - ((i_1 - j_1) * B + s + (s + 1) * B))
    simp only [dm,show i+r-B=j by omega] at t
    --> t : T (i * B + j + B) = if i * B + j + B = 0 then 0 else A i j - ∑ x ∈ range (min j r), T (i * B + j + B - 1 - x) * T (i * B + j + B - 1 - ((i - j) * B + x)) / T (i * B + j + B - 1 - ((i - j) * B + x + (x + 1) * B))
    rw [if_neg (by omega)] at t
    --> t : T (i * B + j + B) = …
    have e : ∑ s∈range (min j r+1),W i (j-s)*W j (j-s)/D (j-s)=∑ k∈range N,W i k*W j k/D k := by
      refine sum_of_injOn (j-·) (fun a ha b hb h=>by simp at ha hb h;omega) (fun a _=>by simp;omega) (fun k _ h=>?_) fun _ _=>rfl
      --> k : ℕ;  x✝ : k ∈ range N;  h : k ∉ (fun x => j - x) '' ↑(range (min j r + 1))
      --> ⊢ W i k * W j k / D k = 0
      simp only [W];split_ifs <;> try (simp;done)
      --> h✝¹ : k ≤ i ∧ i ≤ k + B;  h✝ : k ≤ j ∧ j ≤ k + B  ⊢ T (i * B + k + B) * T (j * B + k + B) / D k = 0
      exact (h ⟨j-k,by simp;omega,by simp only;omega⟩).elim
    rw [←e,sum_range_succ',←eq_sub_iff_add_eq'.1 t]
    --> ⊢ ∑ x ∈ range (min j r), T (i * B + j + B - 1 - x) * T (i * B + j + B - 1 - ((i - j) * B + x)) / T (i * B + j + B - 1 - ((i - j) * B + x + (x + 1) * B)) + T (i * B + j + B) = ∑ k ∈ range (min j r), W i (j - (k + 1)) * W j (j - (k + 1)) / D (j - (k + 1)) + W i (j - 0) * W j (j - 0) / D (j - 0)
    congr 1
    --> ⊢ ∑ x ∈ range (min j r), T (i * B + j + B - 1 - x) * T (i * B + j + B - 1 - ((i - j) * B + x)) / T (i * B + j + B - 1 - ((i - j) * B + x + (x + 1) * B)) = ∑ k ∈ range (min j r), W i (j - (k + 1)) * W j (j - (k + 1)) / D (j - (k + 1))
    · refine sum_congr rfl fun s hs=>?_
      --> s : ℕ;  hs : s ∈ range (min j r)
      --> ⊢ T (i * B + j + B - 1 - s) * T (i * B + j + B - 1 - ((i - j) * B + s)) / T (i * B + j + B - 1 - ((i - j) * B + s + (s + 1) * B)) = W i (j - (s + 1)) * W j (j - (s + 1)) / D (j - (s + 1))
      have hs:=mem_range.1 hs
      --> hs : s < min j r
      have e1 : (i-j)*B+j*B=i*B := by rw [←add_mul];congr 1;/-> ⊢ i - j + j = i -/ omega
      have e2 : (j-(s+1))*B+(s+1)*B=j*B := by rw [←add_mul];congr 1;/-> ⊢ j - (s + 1) + (s + 1) = j -/ omega
      simp only [W,D];rw [if_pos (by omega),if_pos (by omega)]
      --> ⊢ … = T (i * B + (j - (s + 1)) + B) * T (j * B + (j - (s + 1)) + B) / T ((j - (s + 1)) * B + (j - (s + 1)) + B)
      exact congrArg₂ _ (congrArg₂ _ (congrArg T (by omega)) (congrArg T (by omega))) (congrArg T (by omega))
    --> ⊢ T (i * B + j + B) = W i (j - 0) * W j (j - 0) / D (j - 0)
    · simp [W,D,ji,not_lt.1 b,nz j (by omega)]
  refine .of_conditions ⟨trivial,by simp⟩ ((range N).filter fun k=>D k<0) (fun k x=>∑ i∈range N,x i*W i k) (fun k _ t f g _ _=>by simp [add_mul,sum_add_distrib,mul_sum,mul_assoc]) (by rwa [card_filter]) fun x _ h=>?_
  --> x : ℕ → ℝ;  x✝ : True;  h : ∀ a ∈ {k ∈ range N | D k < 0}, ∑ i ∈ range N, x i * W i a = 0
  --> ⊢ 0 ≤ quad N A x
  have e : quad N A x=∑ k∈range N,(∑ i∈range N,x i*W i k)^2/D k := by
    simp only [sq,sum_mul_sum,sum_div]
    --> ⊢ quad N A x = ∑ x_1 ∈ range N, ∑ x_2 ∈ range N, ∑ i ∈ range N, x x_2 * W x_2 x_1 * (x i * W i x_1) / D x_1
    rw [sum_comm];refine sum_congr rfl fun i hi=>?_
    --> i : ℕ;  hi : i ∈ range N
    --> ⊢ ∑ j ∈ range N, x i * A i j * x j = ∑ x_1 ∈ range N, ∑ i_1 ∈ range N, x i * W i x_1 * (x i_1 * W i_1 x_1) / D x_1
    rw [sum_comm];refine sum_congr rfl fun j hj=>?_
    --> j : ℕ;  hj : j ∈ range N
    --> ⊢ x i * A i j * x j = ∑ x_1 ∈ range N, x i * W i x_1 * (x j * W j x_1) / D x_1
    rcases le_total j i with l|l
    --> l : j ≤ i
    · rw [f i j (mem_range.1 hi) l,mul_sum,sum_mul];/-> ⊢ ∑ i_1 ∈ range N, x i * (W i i_1 * W j i_1 / D i_1) * x j = … -/ exact sum_congr rfl fun _ _=>by ring
    --> l : i ≤ j
    · rw [sy,f j i (mem_range.1 hj) l,mul_sum,sum_mul];/-> ⊢ ∑ i_1 ∈ range N, x i * (W j i_1 * W i i_1 / D i_1) * x j = … -/ exact sum_congr rfl fun _ _=>by ring
  rw [e];refine sum_nonneg fun k hk=>?_
  --> k : ℕ;  hk : k ∈ range N  ⊢ 0 ≤ (∑ i ∈ range N, x i * W i k) ^ 2 / D k
  rcases lt_or_ge (D k) 0 with l|l
  --> l : D k < 0
  · rw [h k (mem_filter.2 ⟨hk,l⟩)];/-> ⊢ 0 ≤ 0 ^ 2 / D k -/ simp
  --> l : 0 ≤ D k
  · positivity
lemma frank {N K:ℕ} {A u g:ℕ→ℕ→ℝ} {d:ℕ→ℝ} (sy:∀ i j,A i j=A j i) (I:IndexLE (fun _=>True) (quad N A) K) (hg:∀ a,∀ i<N,∑ j∈range N,A i j*u a j=g a i) (hd:∀ a<K,0<d a) (P:Numerics.psd K fun a b=>-(∑ i∈range N,g a i*u b i)-if a=b then d a else 0) (x) : 0≤quad N A x+∑ a∈range K,(∑ i∈range N,g a i*x i)^2/d a := by
  let Q (x y:ℕ→ℝ) := ∑ i∈range N,(∑ j∈range N,A i j*x j)*y i
  have F : IsForm (fun _=>True) Q := ⟨⟨trivial,by simp⟩,fun f g _ _=>by
    --> hg : ∀ (a i : ℕ), i < N → ∑ j ∈ range N, A i j * u a j = g✝ a i
    --> P : Numerics.psd K fun a b => -∑ i ∈ range N, g✝ a i * u b i - if a = b then d a else 0;  f g : ℕ → ℝ
    --> x✝¹ x✝ : True  ⊢ Q f g = Q g f
    simp only [Q,sum_mul];rw [sum_comm];/-> ⊢ ∑ y ∈ range N, ∑ x ∈ range N, A x y * f y * g x = ∑ x ∈ range N, ∑ i ∈ range N, A x i * g i * f x -/ exact sum_congr rfl fun i _=>sum_congr rfl fun j _=>by rw [sy];/-> i : ℕ;  x✝¹ : i ∈ range N;  j : ℕ;  x✝ : j ∈ range N  ⊢ A i j * f i * g j = A i j * g j * f i -/ ring,
    fun x _ t f g _ _=>by simp only [Q];rw [mul_sum,←sum_add_distrib];/-> hg : ∀ (a i : ℕ), i < N → ∑ j ∈ range N, A i j * u a j = g✝ a i;  P : Numerics.psd K fun a b => -∑ i ∈ range N, g✝ a i * u b i - if a = b then d a else 0;  x✝² : True;  t : ℝ;  f g : ℕ → ℝ;  x✝¹ x✝ : True  ⊢ ∑ i ∈ range N, (∑ j ∈ range N, A i j * x j) * (t • f + g) i = ∑ x_1 ∈ range N, (t * ((∑ j ∈ range N, A x_1 j * x j) * f x_1) + (∑ j ∈ range N, A x_1 j * x j) * g x_1) -/ exact sum_congr rfl fun _ _=>by simp;/-> x✝ : x✝¹ ∈ range N  ⊢ (∑ j ∈ range N, A x✝¹ j * x j) * (t * f x✝¹ + g x✝¹) = t * ((∑ j ∈ range N, A x✝¹ j * x j) * f x✝¹) + (∑ j ∈ range N, A x✝¹ j * x j) * g x✝¹ -/ ring⟩
  --> F : IsForm (fun x => True) Q
  have e (a x) : Q (u a) x=∑ i∈range N,g a i*x i := sum_congr rfl fun i h=>by rw [hg a i (mem_range.1 h)]
  have := F.finite_rank_le (u:=u) (I.mono fun f _=>⟨trivial,fun h=>h.trans_eq (by simp only [Q,quad,sum_mul];exact sum_congr rfl fun _ _=>sum_congr rfl fun _ _=>by ring)⟩) (by simp) hd (by simpa only [e] using P) x trivial
  --> this : 0 ≤ Q x x + ∑ i ∈ range K, Q (u i) x ^ 2 / d i
  simp only [e] at this
  --> this : 0 ≤ Q x x + ∑ x_1 ∈ range K, (∑ i ∈ range N, g x_1 i * x i) ^ 2 / d x_1
  refine this.trans_eq (congrArg₂ _ ?_ rfl)
  --> ⊢ Q x x = quad N A x
  simp only [Q,quad,sum_mul];/-> ⊢ ∑ x_1 ∈ range N, ∑ i ∈ range N, A x_1 i * x i * x x_1 = ∑ i ∈ range N, ∑ j ∈ range N, x i * A i j * x j -/ exact sum_congr rfl fun _ _=>sum_congr rfl fun _ _=>by ring
lemma shiftsum (N s:ℕ) (f:ℕ→ℝ) : ∑ i∈range N,(if s≤ i then f i else 0)=∑ i∈range N,if i+s<N then f (i+s) else 0 := by
  simp only [←sum_filter];symm
  refine sum_nbij' (·+s) (·-s) ?_ ?_ ?_ ?_ ?_ <;> simp <;> omega
lemma chain (N s:ℕ) (a b x l r:ℕ→ℝ) (ha:∀ n<N,0≤a n) (hb:∀ n<N,0<b n) (e:∀ n,a (n+s)=0∨l (n+s)=r n) (w:ℕ→ℝ) (hw:∀ n<N,w n=0∨a (n+s)=0∧r n=0∧w n=b n) :
  ∑ n∈range N,((if n+s<N then b n*a (n+s)/(b n+a (n+s)) else 0)*(x n-x (n+s))^2+w n*x n^2)≤∑ n∈range N,a n*(x n-l n)^2+∑ n∈range N,b n*(x n-r n)^2 := by
  have : ∑ n∈range N,(if s≤n then a n*(x n-l n)^2 else 0)≤∑ n∈range N,a n*(x n-l n)^2 := sum_le_sum fun n h=>by have:=ha n (mem_range.1 h);split_ifs;rfl;/-> n : ℕ;  h : n ∈ range N;  this : 0 ≤ a n;  h✝ : ¬s ≤ n  ⊢ 0 ≤ a n * (x n - l n) ^ 2 -/ positivity
  grw [←this]
  --> ⊢ … ≤ (∑ n ∈ range N, if s ≤ n then a n * (x n - l n) ^ 2 else 0) + …
  rw [shiftsum,←sum_add_distrib]
  --> ⊢ … ≤ ∑ x_1 ∈ range N, ((if x_1 + s < N then a (x_1 + s) * (x (x_1 + s) - l (x_1 + s)) ^ 2 else 0) + b x_1 * (x x_1 - r x_1) ^ 2)
  refine sum_le_sum fun n h=>?_
  --> n : ℕ;  h : n ∈ range N
  --> ⊢ … + w n * x n ^ 2 ≤ (if n + s < N then a (n + s) * (x (n + s) - l (n + s)) ^ 2 else 0) + b n * (x n - r n) ^ 2
  have h:=mem_range.1 h;have p:=hb n h
  --> h : n < N;  p : 0 < b n
  rcases hw n h with z|z
  swap;/-> z : a (n + s) = 0 ∧ r n = 0 ∧ w n = b n -/ simp [z]
  --> z : w n = 0
  rw [z,zero_mul,add_zero]
  --> ⊢ (if n + s < N then b n * a (n + s) / (b n + a (n + s)) else 0) * (x n - x (n + s)) ^ 2 ≤ (if n + s < N then a (n + s) * (x (n + s) - l (n + s)) ^ 2 else 0) + b n * (x n - r n) ^ 2
  split_ifs with k
  swap;/-> k : ¬n + s < N  ⊢ 0 * (x n - x (n + s)) ^ 2 ≤ 0 + b n * (x n - r n) ^ 2 -/ (simp only [zero_mul];/-> ⊢ 0 ≤ 0 + b n * (x n - r n) ^ 2 -/ positivity)
  --> k : n + s < N
  --> ⊢ b n * a (n + s) / (b n + a (n + s)) * (x n - x (n + s)) ^ 2 ≤ … + b n * (x n - r n) ^ 2
  have q:=ha _ k
  --> q : 0 ≤ a (n + s)
  rcases e n with e|e
  --> e : a (n + s) = 0
  · simp only [e,mul_zero,zero_div,zero_mul];positivity
  --> e : l (n + s) = r n
  rw [e,div_mul_eq_mul_div,div_le_iff₀ (by positivity)]
  --> ⊢ b n * a (n + s) * (x n - x (n + s)) ^ 2 ≤ (a (n + s) * (x (n + s) - r n) ^ 2 + b n * (x n - r n) ^ 2) * (b n + a (n + s))
  linarith [sq_nonneg (a (n+s)*(x (n+s)-r n)+b n*(x n-r n))]
lemma IIsum {a b:ℝ} {s:Finset ℕ} {f:ℕ→ℝ→ℝ} (h:∀ i,Continuous (f i)) : II a b (fun x=>∑ i∈s,f i x)=∑ i∈s,II a b (f i) := intervalIntegral.integral_finsetSum fun i _=>(h i).intervalIntegrable _ _
def FC (k:ℝ) (f:ℝ→ℝ) := II (-π) π fun t=>cos (k*t)*f t
def FS (k:ℝ) (f:ℝ→ℝ) := II (-π) π fun t=>sin (k*t)*f t
lemma pipi : -π<π := by linarith [pi_pos]
lemma pars {f:ℝ→ℝ} (h:Continuous f) : HasSum (fun k:ℤ=>FC k f^2+FS k f^2) (2*π*II (-π) π fun t=>f t^2) := by
  have H := (hasSum_sq_fourierCoeffOn (f:=fun t=>(f t:ℂ)) pipi ((memLp_two_iff_integrable_sq_norm (Continuous.aestronglyMeasurable (by fun_prop))).2 (Continuous.integrableOn_Ioc (by fun_prop)))).mul_left ((2*π)^2)
  --> H : HasSum (fun i => (2 * π) ^ 2 * ‖fourierCoeffOn pipi (fun t => ↑(f t)) i‖ ^ 2) ((2 * π) ^ 2 * (π - -π)⁻¹ • ∫ (x : ℝ) in -π..π, ‖↑(f x)‖ ^ 2)
  have e (k:ℤ) : fourierCoeffOn pipi (fun t=>(f t:ℂ)) k=(1/(π- -π))•((FC k f:ℂ)+(-FS k f:ℝ)*Complex.I) := by
    rw [fourierCoeffOn_eq_integral];congr 1
    --> ⊢ ∫ (x : ℝ) in -π..π, (fourier (-k)) ↑x • ↑(f x) = ↑(FC (↑k) f) + ↑(-FS (↑k) f) * Complex.I
    simp only [FC,FS,II,←intervalIntegral.integral_neg,←intervalIntegral.integral_ofReal,←intervalIntegral.integral_mul_const]
    --> ⊢ … = (∫ (x : ℝ) in -π..π, ↑(cos (↑k * x) * f x)) + ∫ (x : ℝ) in -π..π, ↑(-(sin (↑k * x) * f x)) * Complex.I
    rw [←intervalIntegral.integral_add (Continuous.intervalIntegrable (by fun_prop) _ _) (Continuous.intervalIntegrable (by fun_prop) _ _)]
    --> ⊢ … = ∫ (x : ℝ) in -π..π, ↑(cos (↑k * x) * f x) + …
    congr 1;ext t
    --> t : ℝ  ⊢ (fourier (-k)) ↑t • ↑(f t) = ↑(cos (↑k * t) * f t) + ↑(-(sin (↑k * t) * f t)) * Complex.I
    rw [fourier_coe_apply,show 2*(π:ℂ)*Complex.I*(-k:ℤ)*t/(π- -π:ℝ)=(-(k*t))*Complex.I by push_cast;field_simp;ring,Complex.exp_mul_I]
    --> ⊢ (Complex.cos (-(↑k * ↑t)) + Complex.sin (-(↑k * ↑t)) * Complex.I) • ↑(f t) = …
    simp;/-> ⊢ (Complex.cos (↑k * ↑t) + -(Complex.sin (↑k * ↑t) * Complex.I)) * ↑(f t) = Complex.cos (↑k * ↑t) * ↑(f t) + -(Complex.sin (↑k * ↑t) * ↑(f t) * Complex.I) -/ ring
  simp only [e,norm_smul,mul_pow,Complex.sq_norm,Complex.normSq_add_mul_I,Complex.normSq_ofReal,norm_eq_abs,sq_abs,←sq,smul_eq_mul,show π- -π=2*π by ring] at H
  --> H : HasSum (fun i => 2 ^ 2 * π ^ 2 * ((1 / (2 * π)) ^ 2 * (FC (↑i) f ^ 2 + (-FS (↑i) f) ^ 2))) (2 ^ 2 * π ^ 2 * ((2 * π)⁻¹ * ∫ (x : ℝ) in -π..π, f x ^ 2))
  convert H using 1
  --> ⊢ instAddCommMonoid = CommRing.toNonUnitalCommRing.toNonUnitalNonAssocCommRing.toNonUnitalNonAssocSemiring.toAddCommMonoid
  all_goals first | rfl | (ext k;field_simp) | (unfold II;field_simp)
lemma pars2 {f g:ℝ→ℝ} (h:Continuous f) (k:Continuous g) : HasSum (fun k:ℤ=>FC k f*FC k g+FS k f*FS k g) (2*π*II (-π) π fun t=>f t*g t) := by
  have H := (((pars (f:=fun t=>f t+g t) (h.add k)).sub (pars h)).sub (pars k)).div_const 2
  --> H : HasSum (fun i => ((FC ↑i fun t => f t + g t) ^ 2 + (FS ↑i fun t => f t + g t) ^ 2 - (FC (↑i) f ^ 2 + FS (↑i) f ^ 2) - (FC (↑i) g ^ 2 + FS (↑i) g ^ 2)) / 2) ((((2 * π * II (-π) π fun t => (f t + g t) ^ 2) - 2 * π * II (-π) π fun t => f t ^ 2) - 2 * π * II (-π) π fun t => g t ^ 2) / 2)
  convert H using 1
  --> ⊢ instAddCommMonoid = Field.toSemifield.toDivisionSemiring.toAddCommMonoid
  all_goals first | (with_reducible_and_instances rfl) | ((try ext k);simp (disch:=fun_prop) only [FC,FS,mul_add,add_sq,mul_assoc,IIadd,IImul];ring)
lemma angular (N:ℕ) (A:ℕ→ℕ→ℝ) (c:ℕ→ℝ) (x y:ℕ→ℝ→ℝ) (D:∀ n t,HasDerivAt (x n) (y n t) t) (hy:∀ n,Continuous (y n)) (p:∀ n,x n (-π)=x n π) :
  HasSum (fun k:ℤ=>(quad N A (fun n=>FC k (x n))+(k:ℝ)^2*∑ n∈range N,c n*FC k (x n)^2)+(quad N A (fun n=>FS k (x n))+(k:ℝ)^2*∑ n∈range N,c n*FS k (x n)^2)) (2*π*II (-π) π fun t=>quad N A (x · t)+∑ n∈range N,c n*y n t^2) := by
  have hx (n) : Continuous (x n) := continuous_iff_continuousAt.2 fun t=>(D n t).continuousAt
  have a (n) (k:ℤ) : FC k (y n)=k*FS k (x n) := by
    have := IId (g:=fun t=>-k*(sin (k*t)*x n t)+cos (k*t)*y n t) (-π) π fun t=>((((hasDerivAt_id' t).const_mul (k:ℝ)).cos).fun_mul (D n t)).congr_deriv (by ring)
    --> this : (II (-π) π fun t => -↑k * (sin (↑k * t) * x n t) + cos (↑k * t) * y n t) = cos (↑k * π) * x n π - cos (↑k * -π) * x n (-π)
    rw [IIadd (by fun_prop) (by fun_prop),IImul,p,mul_neg,cos_neg] at this;unfold FC FS;/-> this : ((-↑k * II (-π) π fun t => sin (↑k * t) * x n t) + II (-π) π fun t => cos (↑k * t) * y n t) = cos (↑k * π) * x n π - cos (↑k * π) * x n π  ⊢ (II (-π) π fun t => cos (↑k * t) * y n t) = ↑k * II (-π) π fun t => sin (↑k * t) * x n t -/ linarith
  have b (n) (k:ℤ) : FS k (y n)=-k*FC k (x n) := by
    have := IId (g:=fun t=>k*(cos (k*t)*x n t)+sin (k*t)*y n t) (-π) π fun t=>((((hasDerivAt_id' t).const_mul (k:ℝ)).sin).fun_mul (D n t)).congr_deriv (by ring)
    --> this : (II (-π) π fun t => ↑k * (cos (↑k * t) * x n t) + sin (↑k * t) * y n t) = sin (↑k * π) * x n π - sin (↑k * -π) * x n (-π)
    rw [IIadd (by fun_prop) (by fun_prop),IImul,mul_neg,sin_neg,sin_int_mul_pi] at this;unfold FC FS;/-> this : ((↑k * II (-π) π fun t => cos (↑k * t) * x n t) + II (-π) π fun t => sin (↑k * t) * y n t) = 0 * x n π - -0 * x n (-π)  ⊢ (II (-π) π fun t => sin (↑k * t) * y n t) = -↑k * II (-π) π fun t => cos (↑k * t) * x n t -/ linarith
  have H := hasSum_sum fun i (_:i∈range N)=>(hasSum_sum fun j (_:j∈range N)=>(pars2 (hx i) (hx j)).mul_left (A i j)).add ((pars (hy i)).mul_left (c i))
  --> H : HasSum (fun b => ∑ i ∈ range N, (∑ i_1 ∈ range N, A i i_1 * (FC (↑b) (x i) * FC (↑b) (x i_1) + FS (↑b) (x i) * FS (↑b) (x i_1)) + c i * (FC (↑b) (y i) ^ 2 + FS (↑b) (y i) ^ 2))) (∑ i ∈ range N, (∑ i_1 ∈ range N, A i i_1 * (2 * π * II (-π) π fun t => x i t * x i_1 t) + c i * (2 * π * II (-π) π fun t => y i t ^ 2)))
  refine cast (congrArg₂ (fun f s=>HasSum f s) (funext fun k=>?_) ?_) H
  --> k : ℤ
  --> ⊢ ∑ i ∈ range N, (∑ i_1 ∈ range N, A i i_1 * (FC (↑k) (x i) * FC (↑k) (x i_1) + FS (↑k) (x i) * FS (↑k) (x i_1)) + c i * (FC (↑k) (y i) ^ 2 + FS (↑k) (y i) ^ 2)) = …
  · simp only [quad,mul_sum,←sum_add_distrib,a,b]
    --> ⊢ ∑ x_1 ∈ range N, (∑ i ∈ range N, A x_1 i * (FC (↑k) (x x_1) * FC (↑k) (x i) + FS (↑k) (x x_1) * FS (↑k) (x i)) + c x_1 * ((↑k * FS (↑k) (x x_1)) ^ 2 + (-↑k * FC (↑k) (x x_1)) ^ 2)) = ∑ x_1 ∈ range N, (∑ x_2 ∈ range N, FC (↑k) (x x_1) * A x_1 x_2 * FC (↑k) (x x_2) + ↑k ^ 2 * (c x_1 * FC (↑k) (x x_1) ^ 2) + (∑ x_2 ∈ range N, FS (↑k) (x x_1) * A x_1 x_2 * FS (↑k) (x x_2) + ↑k ^ 2 * (c x_1 * FS (↑k) (x x_1) ^ 2)))
    refine sum_congr rfl fun i _=>?_
    --> i : ℕ;  x✝ : i ∈ range N
    --> ⊢ ∑ i_1 ∈ range N, A i i_1 * (FC (↑k) (x i) * FC (↑k) (x i_1) + FS (↑k) (x i) * FS (↑k) (x i_1)) + c i * ((↑k * FS (↑k) (x i)) ^ 2 + (-↑k * FC (↑k) (x i)) ^ 2) = ∑ x_1 ∈ range N, FC (↑k) (x i) * A i x_1 * FC (↑k) (x x_1) + ↑k ^ 2 * (c i * FC (↑k) (x i) ^ 2) + (∑ x_1 ∈ range N, FS (↑k) (x i) * A i x_1 * FS (↑k) (x x_1) + ↑k ^ 2 * (c i * FS (↑k) (x i) ^ 2))
    rw [add_add_add_comm,←sum_add_distrib]
    --> ⊢ … = ∑ x_1 ∈ range N, (… + …) + (↑k ^ 2 * (c i * FC (↑k) (x i) ^ 2) + ↑k ^ 2 * (c i * FS (↑k) (x i) ^ 2))
    exact congrArg₂ _ (sum_congr rfl fun _ _=>by ring) (by ring)
  --> ⊢ ∑ i ∈ range N, (∑ i_1 ∈ range N, A i i_1 * (2 * π * II (-π) π fun t => x i t * x i_1 t) + c i * (2 * π * II (-π) π fun t => y i t ^ 2)) = 2 * π * …
  · simp only [quad,←sum_add_distrib]
    --> ⊢ … = 2 * π * II (-π) π fun t => ∑ x_1 ∈ range N, (∑ x_2 ∈ range N, x x_1 t * A x_1 x_2 * x x_2 t + c x_1 * y x_1 t ^ 2)
    rw [IIsum fun _=>by fun_prop,mul_sum];refine sum_congr rfl fun i _=>?_
    --> i : ℕ;  x✝ : i ∈ range N
    --> ⊢ … + … = 2 * π * II (-π) π fun t => ∑ x_1 ∈ range N, x i t * A i x_1 * x x_1 t + c i * y i t ^ 2
    rw [IIadd (by fun_prop) (by fun_prop),IIsum fun _=>by fun_prop,IImul,mul_add,mul_sum]
    --> ⊢ … = (∑ i_1 ∈ range N, 2 * π * II (-π) π fun t => x i t * A i i_1 * x i_1 t) + 2 * π * (c i * II (-π) π fun t => y i t ^ 2)
    exact congrArg₂ _ (sum_congr rfl fun j _=>by simp only [mul_comm _ (A i j),mul_assoc,IImul];ring) (by ring)
end
end

-- Module Eri
section
section
open QM Numerics Real Finset
def tl (t:ℕ) : Fin 3→ℕ := ![if t=1 then 1 else 0,if t=2 then 1 else 0,0]
noncomputable def ago (a A:ℝ) (t:ℕ) := gto a !₂[0,0,A] (tl t)
lemma fb_eq (n:ℕ) (x:ℝ) : fb n x=boys n x := by
  by_cases h : x<0.001
  --> h : x < 1e-3
  · rw [fb,if_pos (by linarith)]
  --> h : ¬x < 1e-3
  have hx : 0<x := by linarith
  induction n with
  | zero =>
    --> ⊢ fb 0 x = boys 0 x
    rw [fb,if_neg (by linarith),if_pos rfl,mul_div_assoc]
    --> ⊢ √π / 2 * (erf √x / √x) = boys 0 x
    have := softCoulomb_eq_erf 1 (sqrt_pos.2 hx).ne'
    --> this : softCoulomb 1 √x = erf (1 * √x) / √x
    rw [one_mul] at this
    --> this : softCoulomb 1 √x = erf √x / √x
    rw [←this,softCoulomb_eq_boys,sq_sqrt hx.le]
    --> ⊢ √π / 2 * (2 * 1 / √π * boys 0 (1 ^ 2 * x)) = boys 0 x
    field_simp
  | succ n ih =>
    --> ih : fb n x = boys n x  ⊢ fb (n + 1) x = boys (n + 1) x
    rw [fb,if_neg (by linarith),if_neg (by omega),Nat.add_sub_cancel,ih,div_eq_iff (by positivity)]
    --> ⊢ (2 * ↑(n + 1) - 1) * boys n x - rexp (-x) = boys (n + 1) x * (2 * x)
    push_cast
    --> ⊢ (2 * (↑n + 1) - 1) * boys n x - rexp (-x) = boys (n + 1) x * (2 * x)
    linarith [boys_succ n x]
lemma fu1 (x) : fu 1 x (boys 0 x)=boys 1 x := by rw [←fb_eq 1,fb];/-> ⊢ fu 1 x (boys 0 x) = if x < 1e-3 then boys 1 x else if 1 = 0 then √π / 2 * erf √x / √x else ((2 * ↑1 - 1) * fb (1 - 1) x - rexp (-x)) / (2 * x) -/ simp [fu,fb_eq]
lemma fu2 (x) : fu 2 x (boys 1 x)=boys 2 x := by rw [←fb_eq 2,fb];simp [fu,fb_eq]
lemma hc_ax (p:ℝ) (t u:ℕ) (z:ℝ) : qm_hermite_coulomb p t u 0 0 0 z = ∑ i∈range (t+1), qm_gauss_coefficient t i 0*∑ j∈range (u+1),qm_gauss_coefficient u j 0*((-2*p)^(i+j)*boys (i+j) (p*z^2)) := by
  have h := hermiteCoulomb_eq (p:=p) (l:=![t,u,0]) (X:=!₂[0,0,z])
  --> h : hermiteCoulomb 0 p ![t, u, 0] !₂[0, 0, z] = qm_hermite_coulomb p (![t, u, 0] 0) (![t, u, 0] 1) (![t, u, 0] 2) (!₂[0, 0, z].ofLp 0) (!₂[0, 0, z].ofLp 1) (!₂[0, 0, z].ofLp 2)
  rw [hermiteCoulomb_eq_sum] at h
  --> h : ∑ i ∈ range (![t, u, 0] 0 + 1), qm_gauss_coefficient (![t, u, 0] 0) i (!₂[0, 0, z].ofLp 0) * ∑ j ∈ range (![t, u, 0] 1 + 1), qm_gauss_coefficient (![t, u, 0] 1) j (!₂[0, 0, z].ofLp 1) * ∑ k ∈ range (![t, u, 0] 2 + 1), qm_gauss_coefficient (![t, u, 0] 2) k (!₂[0, 0, z].ofLp 2) * ((-2 * p) ^ (0 + i + j + k) * boys (0 + i + j + k) (p * (!₂[0, 0, z].ofLp 0 ^ 2 + !₂[0, 0, z].ofLp 1 ^ 2 + !₂[0, 0, z].ofLp 2 ^ 2))) = …
  have e : qm_gauss_coefficient 0 0 z=1 := by simp [qm_gauss_coefficient]
  simpa [e,EuclideanSpace.norm_sq_eq,Fin.sum_univ_three] using h.symm
def dl (i k:ℕ) : ℝ := if i=k then 1 else 0
lemma hs_ax {a b A B:ℝ} {i j:ℕ} (hi:i<3) (hj:j<3) (F) : hermiteSum a !₂[0,0,A] (tl i) b !₂[0,0,B] (tl j) F=rexp (-(a*b/(a+b))*(A-B)^2)*(dl i 0*dl j 0*F ![0,0,0]+((dl i 1*dl j 1+dl i 2*dl j 2)*F ![0,0,0]+(dl i 1*dl j 0+dl i 0*dl j 1)*F ![1,0,0]+(dl i 2*dl j 0+dl i 0*dl j 2)*F ![0,1,0])/2/(a+b)+(dl i 1*dl j 1*F ![2,0,0]+dl i 2*dl j 2*F ![0,2,0]+(dl i 1*dl j 2+dl i 2*dl j 1)*F ![1,1,0])/4/(a+b)^2) := by
  simp only [hermiteSum,qm_product]
  generalize a+b=p
  --> p : ℝ  ⊢ (long)
  interval_cases i <;> interval_cases j <;> simp [tl,dl,sum_range_succ] <;> simp [qm_expansion] <;> ring
lemma hc2 (p z:ℝ) (t u:ℕ) : hermiteCoulomb 0 p ![t,u,0] !₂[0,0,z]=∑ i∈range (t+1), qm_gauss_coefficient t i 0*∑ j∈range (u+1),qm_gauss_coefficient u j 0*((-2*p)^(i+j)*boys (i+j) (p*z^2)) := hermiteCoulomb_eq.trans (hc_ax p t u z)
lemma gcv (t n:ℕ) (h:t<5) (k:n<5) : qm_gauss_coefficient t n 0=if t=2*n then (if n=2 then 3 else 1) else 0 := by
  interval_cases t <;> interval_cases n <;> simp [qm_gauss_coefficient]
lemma eri_eq {a b c d A B C D:ℝ} {i j k l:ℕ} (hp:0<a+b) (hq:0<c+d) (hi:i<3) (hj:j<3) (hk:k<3) (hl:l<3) :
  ∫ x,∫ y,ago a A i x*ago b B j x*(ago c C k y*ago d D l y)/‖x-y‖=eri a A i b B j c C k d D l := by
  unfold ago
  --> ⊢ ∫ (x : Space) (y : Space), gto a !₂[0, 0, A] (tl i) x * gto b !₂[0, 0, B] (tl j) x * (gto c !₂[0, 0, C] (tl k) y * gto d !₂[0, 0, D] (tl l) y) / ‖x - y‖ = eri a A i b B j c C k d D l
  rw [gto_repulsion hp hq]
  --> ⊢ (2 * π ^ 2 * √(π / (a + b + (c + d))) / ((a + b) * (c + d)) * hermiteSum a !₂[0, 0, A] (tl i) b !₂[0, 0, B] (tl j) fun t => hermiteSum c !₂[0, 0, C] (tl k) d !₂[0, 0, D] (tl l) fun s => (-1) ^ (s 0 + s 1 + s 2) * hermiteCoulomb 0 ((a + b) * (c + d) / (a + b + (c + d))) (t + s) (productCentre a !₂[0, 0, A] b !₂[0, 0, B] - productCentre c !₂[0, 0, C] d !₂[0, 0, D])) = eri a A i b B j c C k d D l
  simp only [eri,fb_eq,fu1,fu2]
  refine congrArg₂ _ rfl ?_
  have e : productCentre a !₂[0,0,A] b !₂[0,0,B]-productCentre c !₂[0,0,C] d !₂[0,0,D]=!₂[0,0,(a*A+b*B)/(a+b)-(c*C+d*D)/(c+d)] := by ext k;/-> hk : k✝ < 3;  k : Fin 3  ⊢ (… - …).ofLp k = ….ofLp k -/ fin_cases k <;> simp [productCentre]
  have s (i j) : (ts i j:ℝ)=dl i 0*dl j 0 := by unfold ts dl;/-> ⊢ ↑(if i = 0 ∧ j = 0 then 1 else 0) = (if i = 0 then 1 else 0) * if j = 0 then 1 else 0 -/ split_ifs <;> simp_all
  have t (i j) (hi:i<3) (hj:j<3) : (td i j:ℝ)=dl i 1*dl j 1+dl i 2*dl j 2 := by interval_cases i <;> interval_cases j <;> simp [td,dl]
  have v (a b c d:ℕ) : ![a,b,0]+![c,d,0]=![a+c,b+d,0] := by simp
  simp only [Nat.cast_add,Nat.cast_mul,e,hs_ax hi hj,hs_ax hk hl,s,t,hi,hj,hk,hl,v,hc2,Nat.reduceAdd]
  generalize a+b=p
  --> p : ℝ  ⊢ (long)
  generalize c+d=q
  --> q : ℝ  ⊢ (long)
  generalize p*q/(p+q)=m
  --> m : ℝ  ⊢ (long)
  generalize m*((a*A+b*B)/p-(c*C+d*D)/q)^2=x
  --> x : ℝ  ⊢ (long)
  generalize rexp _ = e
  --> e : ℝ  ⊢ (long)
  generalize rexp _ = e'
  --> e' : ℝ  ⊢ (long)
  simp [sum_range_succ,gcv,-mul_ite,-ite_mul]
  ring
end
end

-- Module Cyl
section
noncomputable section
open QM Real Set
def cyl (r t z:ℝ) : Space := !₂[r*cos t,r*sin t,z]
@[fun_prop] lemma cyl_cont {X:Type} [TopologicalSpace X] {a b c:X→ℝ} (ha:Continuous a) (hb:Continuous b) (hc:Continuous c) : Continuous fun x=>cyl (a x) (b x) (c x) := by
  unfold cyl; fun_prop
lemma cyl_sq (r t z:ℝ) : cyl r t z 0^2+cyl r t z 1^2=r^2 := by
  simp [cyl,mul_pow,←mul_add]
lemma nsq (x:Space) (p:ℝ) : ‖x-!₂[0,0,p]‖^2=x 0^2+x 1^2+(x 2-p)^2 := by
  simp [EuclideanSpace.norm_sq_eq,Fin.sum_univ_three]
lemma cyl_n (r t z p:ℝ) : ‖cyl r t z-!₂[0,0,p]‖^2=r^2+(z-p)^2 := by rw [nsq,cyl_sq];/-> ⊢ r ^ 2 + ((cyl r t z).ofLp 2 - p) ^ 2 = r ^ 2 + (z - p) ^ 2 -/ rfl
lemma cyl_int {F:Space→ℝ} (h:Integrable F) : ∫ x,F x=∫ z,∫ p in Ioi (0:ℝ) ×ˢ Ioo (-π) π,p.1*F (cyl p.1 p.2 z) := …  -- left out, as it's much like another proof
lemma cyl_set {F:Space→ℝ} {S:Set Space} {A B:Set ℝ} (h:Integrable (S.indicator F)) (hA:MeasurableSet A) (hB:MeasurableSet B) (h0:A⊆Ioi 0) (hs:∀ r>0,∀ t z,cyl r t z∈S↔r∈A∧z∈B) :
    ∫ x,S.indicator F x=∫ z in B,∫ p in A ×ˢ Ioo (-π) π,p.1*F (cyl p.1 p.2 z) := by
  classical
  rw [cyl_int h,←integral_indicator hB]
  --> ⊢ ∫ (z : ℝ), ∫ (p : ℝ × ℝ) in Ioi 0 ×ˢ Ioo (-π) π, p.1 * S.indicator F (cyl p.1 p.2 z) = ∫ (x : ℝ), B.indicator (fun z => …) x ∂volume
  congr 1;ext z
  --> z : ℝ  ⊢ … = B.indicator … z
  by_cases hz:z∈B
  --> hz : z ∈ B
  · rw [indicator_of_mem hz,←integral_indicator (hA.prod measurableSet_Ioo),←integral_indicator (measurableSet_Ioi.prod measurableSet_Ioo)]
    --> ⊢ ∫ (x : ℝ × ℝ), (Ioi 0 ×ˢ Ioo (-π) π).indicator (fun p => p.1 * S.indicator F (cyl p.1 p.2 z)) x ∂volume = ∫ (x : ℝ × ℝ), (A ×ˢ Ioo (-π) π).indicator (fun p => p.1 * F (cyl p.1 p.2 z)) x ∂volume
    congr 1;ext p
    --> p : ℝ × ℝ
    --> ⊢ (Ioi 0 ×ˢ Ioo (-π) π).indicator … p = (A ×ˢ Ioo (-π) π).indicator (fun p => p.1 * F (cyl p.1 p.2 z)) p
    by_cases hp:0<p.1
    --> hp : 0 < p.1
    · by_cases ha:p.1∈A <;> simp [indicator_apply,hs _ hp,hp,hz,ha]
    --> hp : ¬0 < p.1
    · have : p.1∉A := fun a=>hp (h0 a)
      simp [hp,this]
  --> hz : z ∉ B
  · rw [indicator_of_notMem hz]
    --> ⊢ ∫ (p : ℝ × ℝ) in Ioi 0 ×ˢ Ioo (-π) π, p.1 * S.indicator F (cyl p.1 p.2 z) = 0
    exact setIntegral_eq_zero_of_forall_eq_zero fun p hp=>by simp [hs _ hp.1,hz]
end
end

-- Module Cut
section
noncomputable section
open QM Real Finset Topology Filter
def Out : Set Space := {y|4.73≤y 0^2+y 1^2}
def outf : Space→ℝ := Out.indicator fun _=>1
lemma outm : MeasurableSet Out := measurableSet_le (by fun_prop) (by fun_prop)
@[fun_prop] lemma outs : Slow outf := Slow.indicator (by fun_prop) outm
lemma outv (y) : outf y=if 4.73≤y 0^2+y 1^2 then 1 else 0 := by simp [outf,Out,Set.indicator_apply]
lemma out0 (y) : 0≤outf y := by rw [outv];/-> ⊢ 0 ≤ if 4.73 ≤ y.ofLp 0 ^ 2 + y.ofLp 1 ^ 2 then 1 else 0 -/ positivity
def ramp (s:ℝ) : ℝ := 14.3*min 0.11 (max 0 (s-4.73))
def Th (x:Config 18) : ℝ := min (π/2) (∑ i,ramp (x i 0^2+x i 1^2))
@[fun_prop] lemma Tht : Tempered Th := by unfold Th ramp;/-> ⊢ Tempered fun x => min (π / 2) (∑ i, 14.3 * min 0.11 (max 0 ((x i).ofLp 0 ^ 2 + (x i).ofLp 1 ^ 2 - 4.73))) -/ fun_prop
lemma rampl (a b) : |ramp a-ramp b|≤|14.3*a-14.3*b| := by
  unfold ramp;/-> ⊢ |14.3 * min 0.11 (max 0 (a - 4.73)) - 14.3 * min 0.11 (max 0 (b - 4.73))| ≤ |14.3 * a - 14.3 * b| -/ grind
lemma Thd (x:Config 18) (h:DifferentiableAt ℝ Th x) (i) : gradSqOf i Th x≤3960*outf (x i) := by
  let s (k:Fin 3) (t:ℝ) := (x i 0+t*unit k 0)^2+(x i 1+t*unit k 1)^2
  let c := ∑ j∈univ.erase i,ramp (x j 0^2+x j 1^2)
  have d (k) : HasDerivAt (fun t=>min (π/2) (ramp (s k t)+c)) (pd (unitOf i k) Th x) 0 := by
    have : HasDerivAt (fun t:ℝ=>Th (x+t•unitOf i k)) (pd (unitOf i k) Th x) 0 := h.hasFDerivAt.hasLineDerivAt _
    refine this.congr_of_eventuallyEq (.of_forall fun t=>?_)
    --> t : ℝ  ⊢ (fun t => min (π / 2) (ramp (s k t) + c)) t = (fun t => Th (x + t • unitOf i k)) t
    simp only [Th]
    --> ⊢ min (π / 2) (ramp (s k t) + c) = min (π / 2) (∑ x_1, ramp (((x + t • unitOf i k) x_1).ofLp 0 ^ 2 + ((x + t • unitOf i k) x_1).ofLp 1 ^ 2))
    rw [←add_sum_erase _ _ (mem_univ i)]
    --> ⊢ min (π / 2) (ramp (s k t) + c) = min (π / 2) (ramp (((x + t • unitOf i k) i).ofLp 0 ^ 2 + ((x + t • unitOf i k) i).ofLp 1 ^ 2) + ∑ x_1 ∈ univ.erase i, …)
    congr 2
    --> ⊢ ramp (s k t) = ramp (((x + t • unitOf i k) i).ofLp 0 ^ 2 + ((x + t • unitOf i k) i).ofLp 1 ^ 2)
    · simp [s,unitOf]
    --> ⊢ c = ∑ x_1 ∈ univ.erase i, ramp (((x + t • unitOf i k) x_1).ofLp 0 ^ 2 + ((x + t • unitOf i k) x_1).ofLp 1 ^ 2)
    · exact sum_congr rfl fun j hj=>by simp [unitOf,ne_of_mem_erase hj]
  have ct (k) : Tendsto (s k) (𝓝 0) (𝓝 (x i 0^2+x i 1^2)) := Continuous.tendsto' (by fun_prop) _ _ (by simp [s])
  have z (v) (H:∀ k,∀ᶠ t in 𝓝 0,ramp (s k t)=v) : gradSqOf i Th x≤3960*outf (x i) := by
    have this (k) := (d k).unique ((hasDerivAt_const (0:ℝ) (min (π/2) (v+c))).congr_of_eventuallyEq ((H k).mono fun t e=>by simp only [e]))
    --> this : ∀ (k : Fin 3), pd (unitOf i k) Th x = 0
    simp [gradSqOf,this,out0]
  by_cases h1:x i 0^2+x i 1^2<4.73
  --> h1 : (x i).ofLp 0 ^ 2 + (x i).ofLp 1 ^ 2 < 4.73
  · exact z 0 fun k=>((ct k).eventually_lt_const h1).mono fun t e=>by rw [ramp,max_eq_left (by linarith)];/-> k : Fin 3;  t : ℝ;  e : s k t < 4.73  ⊢ 14.3 * min 0.11 0 = 0 -/ norm_num
  --> h1 : ¬(x i).ofLp 0 ^ 2 + (x i).ofLp 1 ^ 2 < 4.73
  by_cases h2:4.84<x i 0^2+x i 1^2
  --> h2 : 4.84 < (x i).ofLp 0 ^ 2 + (x i).ofLp 1 ^ 2
  · exact z (14.3*0.11) fun k=>((ct k).eventually_const_lt h2).mono fun t e=>by rw [ramp,min_eq_left (le_max_of_le_right (by linarith))]
  --> h2 : ¬4.84 < (x i).ofLp 0 ^ 2 + (x i).ofLp 1 ^ 2
  have b (k) : pd (unitOf i k) Th x^2≤(28.6*(x i 0*unit k 0+x i 1*unit k 1))^2 := by
    have l (j) := (((hasDerivAt_id' (0:ℝ)).mul_const (unit k j)).const_add (x i j)).fun_pow 2
    --> l : ∀ (j : Fin 3), HasDerivAt (fun i_1 => ((x i).ofLp j + i_1 * (unit k).ofLp j) ^ 2) (↑2 * ((x i).ofLp j + 0 * (unit k).ofLp j) ^ (2 - 1) * (1 * (unit k).ofLp j)) 0
    have e : HasDerivAt (fun t=>14.3*s k t) (28.6*(x i 0*unit k 0+x i 1*unit k 1)) 0 := (((l 0).fun_add (l 1)).const_mul 14.3).congr_deriv (by simp;/-> ⊢ 14.3 * (2 * (x i).ofLp 0 * (unit k).ofLp 0 + 2 * (x i).ofLp 1 * (unit k).ofLp 1) = 28.6 * … -/ ring)
    refine sq_le_sq.2 (le_of_tendsto_of_tendsto' (d k).tendsto_slope_zero.abs e.tendsto_slope_zero.abs fun t=>?_)
    --> t : ℝ
    --> ⊢ |t⁻¹ • (min (π / 2) (ramp (s k (0 + t)) + c) - min (π / 2) (ramp (s k 0) + c))| ≤ |t⁻¹ • (14.3 * s k (0 + t) - 14.3 * s k 0)|
    simp only [smul_eq_mul,abs_mul]
    --> ⊢ |t⁻¹| * |… - min (π / 2) (ramp (s k 0) + c)| ≤ |t⁻¹| * |14.3 * s k (0 + t) - 14.3 * s k 0|
    refine mul_le_mul_of_nonneg_left ((abs_min_sub_min_le_max _ _ _ _).trans ?_) (abs_nonneg _)
    --> ⊢ max |π / 2 - π / 2| |ramp (s k (0 + t)) + c - (ramp (s k 0) + c)| ≤ |14.3 * s k (0 + t) - 14.3 * s k 0|
    simpa using rampl _ _
  refine (sum_le_sum fun k _=>b k).trans ?_
  --> ⊢ ∑ i_1, (28.6 * ((x i).ofLp 0 * (unit i_1).ofLp 0 + (x i).ofLp 1 * (unit i_1).ofLp 1)) ^ 2 ≤ 3960 * outf (x i)
  rw [outv,if_pos (by linarith)]
  --> ⊢ ∑ i_1, (28.6 * ((x i).ofLp 0 * (unit i_1).ofLp 0 + (x i).ofLp 1 * (unit i_1).ofLp 1)) ^ 2 ≤ 3960 * 1
  simp [Fin.sum_univ_three,unit]
  --> ⊢ (28.6 * (x i).ofLp 0) ^ 2 + (28.6 * (x i).ofLp 1) ^ 2 ≤ 3960
  nlinarith
lemma Ths (x) : sin (Th x)^2≤∑ i,outf (x i) := by
  by_cases h:∃ i,4.73≤x i 0^2+x i 1^2
  --> h : ∃ i, 4.73 ≤ (x i).ofLp 0 ^ 2 + (x i).ofLp 1 ^ 2
  · obtain ⟨i,h⟩:=h
    --> i : Fin 18;  h : 4.73 ≤ (x i).ofLp 0 ^ 2 + (x i).ofLp 1 ^ 2
    refine le_trans ?_ (single_le_sum (fun j _=>out0 (x j)) (mem_univ i))
    --> ⊢ sin (Th x) ^ 2 ≤ outf (x i)
    rw [outv,if_pos h];/-> ⊢ sin (Th x) ^ 2 ≤ 1 -/ exact sin_sq_le_one _
  --> h : ¬∃ i, 4.73 ≤ (x i).ofLp 0 ^ 2 + (x i).ofLp 1 ^ 2
  · push Not at h
    --> h : ∀ (i : Fin 18), (x i).ofLp 0 ^ 2 + (x i).ofLp 1 ^ 2 < 4.73
    have this (i) : ramp (x i 0^2+x i 1^2)=0 := by rw [ramp,max_eq_left (by linarith [h i])];/-> ⊢ 14.3 * min 0.11 0 = 0 -/ norm_num
    simpa [Th,this,pi_div_two_pos.le] using sum_nonneg fun j (_:j∈univ)=>out0 (x j)
def vn (y:Space) : ℝ := 5*(1/‖y-!₂[0,0,-2.57]‖)+6*(1/‖y-!₂[0,0,0]‖)+5*(1/‖y-!₂[0,0,2.57]‖)+1/‖y-!₂[0,0,-4.794]‖+1/‖y-!₂[0,0,4.794]‖
lemma vne (y:Space) : (nuclei.map fun n=>n.1/‖y-n.2‖).sum=vn y := by simp [nuclei,vn];/-> ⊢ 5 / ‖y - !₂[0, 0, -2.57]‖ + (6 / ‖y - !₂[0, 0, 0]‖ + (5 / ‖y - !₂[0, 0, 2.57]‖ + (‖y - !₂[0, 0, -4.794]‖⁻¹ + ‖y - !₂[0, 0, 4.794]‖⁻¹))) = 5 * ‖y - !₂[0, 0, -2.57]‖⁻¹ + 6 * ‖y - !₂[0, 0, 0]‖⁻¹ + 5 * ‖y - !₂[0, 0, 2.57]‖⁻¹ + ‖y - !₂[0, 0, -4.794]‖⁻¹ + ‖y - !₂[0, 0, 4.794]‖⁻¹ -/ ring
@[fun_prop] lemma vnw : Weight vn := by unfold vn;fun_prop
lemma enn : nuclearRepulsion nuclei=60/2.57+25/5.14+10/2.224+12/4.794+10/7.364+1/9.588 := …  -- left out, as it's much like another proof
abbrev Mol := molecule 18 9 nuclei
lemma molp (x) : Mol.potential x=∑ i,∑ j∈Iio i,1/‖x i-x j‖-∑ i,vn (x i)+nuclearRepulsion nuclei := by
  simp only [molecule,coulomb,vne,sum_sub_distrib]
lemma mole {f} (h:Trial f) : Mol.energy f=∑ i,(∫ x,gradSqOf i f x)/2+∫ x,Mol.potential x*f x^2 := by
  rw [energy_eq (Weight.molecule _ _) h];/-> ⊢ ∑ i, (∫ (x : Config 18), gradSqOf i f x) / (2 * (molecule 18 9 nuclei).mass i) + ∫ (x : Fin 18 → Space), (molecule 18 9 nuclei).potential x * f x ^ 2 = … -/ simp [molecule]
lemma crude : AtLeast Mol (-2916) := …  -- left out, as it's proved elsewhere
lemma cut {f} {E:ℝ} (hf:Trial f) (hP:Pauli 9 f) (h1:∫ x,f x^2=1) (hE:E≤-80) (hE':-2000≤E) (h:Mol.energy f+4820*∫ x,(∑ i,outf (x i))*f x^2<E) : QM.Regular (Mol.confine region) ∧ quantity<E := by
  have w : Weight Mol.potential := Weight.molecule _ _
  have wo : Slow fun x:Config 18=>∑ i,outf (x i) := by
    have := outs.measurable
    --> this : Measurable outf
    refine .of_bounded (by fun_prop) (∑ _:Fin 18,1) fun x=>(abs_sum_le_sum_abs _ _).trans (sum_le_sum fun i _=>?_)
    --> x : Config 18;  i : Fin 18;  x✝ : i ∈ univ  ⊢ |outf (x i)| ≤ 1
    rw [outv];/-> ⊢ |if 4.73 ≤ (x i).ofLp 0 ^ 2 + (x i).ofLp 1 ^ 2 then 1 else 0| ≤ 1 -/ split_ifs <;> simp
  have io : Integrable fun x=>(∑ i,outf (x i))*f x^2 := (show ∀ g:Config 18→ℝ,Slow g→Integrable fun x=>g x*f x^2 from fun g _=>by fun_prop) _ wo
  have P (g:ℝ→ℝ) : Pauli 9 fun x=>g (Th x)*f x := by
    intro i j a b x
    --> i j : Fin 18;  a : i ≠ j;  b : ↑i < 9 ↔ ↑j < 9;  x : Fin 18 → Space
    --> ⊢ (fun x => g (Th x) * f x) (x ∘ ⇑(Equiv.swap i j)) = -(fun x => g (Th x) * f x) x
    have : Th (x∘Equiv.swap i j)=Th x := congrArg (min _) (Equiv.sum_comp (Equiv.swap i j) fun i=>ramp (x i 0^2+x i 1^2))
    simp only [this,hP i j a b x,mul_neg]
  have tc : Trial fun x=>cos (Th x)*f x := by fun_prop
  have ad : Admits (Mol.confine region).Allowed fun x=>cos (Th x)*f x := by
    refine admits_confined tc (P cos) fun x hx i=>?_
    --> x : Config 18;  hx : cos (Th x) * f x ≠ 0;  i : Fin 18  ⊢ x i ∈ region
    by_contra n
    --> n : x i ∉ region  ⊢ False
    have n : 2.2^2≤x i 0^2+x i 1^2 := not_lt.1 n
    have : Th x=π/2 := by
      refine min_eq_left (le_trans ?_ (single_le_sum (fun j _=>by unfold ramp;positivity) (mem_univ i)))
      --> ⊢ π / 2 ≤ ramp ((x i).ofLp 0 ^ 2 + (x i).ofLp 1 ^ 2)
      rw [ramp,min_eq_left (le_max_of_le_right (by linarith))];/-> ⊢ π / 2 ≤ 14.3 * 0.11 -/ linarith [pi_lt_d4]
    simp [this] at hx
  have c1 := crude.admits w ((smoothable_pauli 9).admits (by fun_prop) (P sin))
  --> c1 : -2916 * ∫ (x : Config 18), (sin (Th x) * f x) ^ 2 ≤ Mol.energy fun x => sin (Th x) * f x
  have c2 := crude.admits w ((smoothable_pauli 9).admits tc (P cos))
  --> c2 : -2916 * ∫ (x : Config 18), (cos (Th x) * f x) ^ 2 ≤ Mol.energy fun x => cos (Th x) * f x
  have t1 : Tempered fun x=>cos (Th x) := by fun_prop
  have t2 : Tempered fun x=>sin (Th x) := by fun_prop
  have im := ims_energy w univ (χ:=![fun x=>cos (Th x),fun x=>sin (Th x)]) (by simp [t1,t2]) (by simp) hf
  --> im : (∑ a, Mol.energy fun x => ![fun x => cos (Th x), fun x => sin (Th x)] a x * f x) = (Mol.perturb fun x => ∑ a, kinetic Mol.mass (![fun x => cos (Th x), fun x => sin (Th x)] a) x).energy f
  simp only [Fin.sum_univ_two,Matrix.cons_val_zero,Matrix.cons_val_one] at im
  --> im : ((Mol.energy fun x => cos (Th x) * f x) + Mol.energy fun x => sin (Th x) * f x) = (Mol.perturb fun x => kinetic Mol.mass (fun x => cos (Th x)) x + kinetic Mol.mass (fun x => sin (Th x)) x).energy f
  generalize hK : (fun x=>kinetic Mol.mass (fun x=>cos (Th x)) x+kinetic Mol.mass (fun x=>sin (Th x)) x)=K at im
  --> K : (Fin 18 → Space) → ℝ
  --> hK : (fun x => kinetic Mol.mass (fun x => cos (Th x)) x + kinetic Mol.mass (fun x => sin (Th x)) x) = K
  --> im : ((Mol.energy fun x => cos (Th x) * f x) + Mol.energy fun x => sin (Th x) * f x) = (Mol.perturb K).energy f
  have wk : Weight K := by subst hK;simp only [kinetic_eq,gradSqOf];/-> im : … = (Mol.perturb fun x => kinetic Mol.mass (fun x => cos (Th x)) x + kinetic Mol.mass (fun x => sin (Th x)) x).energy f  ⊢ Weight fun x => ∑ i, (∑ k, pd (unitOf i k) (fun x => cos (Th x)) x ^ 2) / (2 * Mol.mass i) + ∑ i, (∑ k, pd (unitOf i k) (fun x => sin (Th x)) x ^ 2) / (2 * Mol.mass i) -/ fun_prop
  rw [energy_perturb w wk hf] at im
  --> im : ((Mol.energy fun x => cos (Th x) * f x) + Mol.energy fun x => sin (Th x) * f x) = Mol.energy f + mean K f
  have k : mean K f≤1980*∫ x,(∑ i,outf (x i))*f x^2 := by
    rw [←integral_const_mul]
    --> ⊢ mean K f ≤ ∫ (a : Fin 18 → Space), 1980 * ((∑ i, outf (a i)) * f a ^ 2)
    refine integral_mono_ae (by fun_prop) (io.const_mul _) ?_
    --> ⊢ (fun x => K x * f x ^ 2) ≤ᵐ[volume] fun a => 1980 * ((∑ i, outf (a i)) * f a ^ 2)
    filter_upwards [Tht.ae_differentiableAt] with x hx
    --> x : Fin 18 → Space;  hx : DifferentiableAt ℝ Th x
    --> ⊢ K x * f x ^ 2 ≤ 1980 * ((∑ i, outf (x i)) * f x ^ 2)
    rw [←mul_assoc];gcongr
    --> ⊢ K x ≤ 1980 * ∑ i, outf (x i)
    simp only [←hK,kinetic_eq,←sum_add_distrib,mul_sum]
    --> ⊢ ∑ x_1, (gradSqOf x_1 (fun x => cos (Th x)) x / (2 * Mol.mass x_1) + gradSqOf x_1 (fun x => sin (Th x)) x / (2 * Mol.mass x_1)) ≤ ∑ i, 1980 * outf (x i)
    refine sum_le_sum fun i _=>?_
    --> i : Fin 18;  x✝ : i ∈ univ
    --> ⊢ gradSqOf i (fun x => cos (Th x)) x / (2 * Mol.mass i) + gradSqOf i (fun x => sin (Th x)) x / (2 * Mol.mass i) ≤ 1980 * outf (x i)
    have := Thd x hx i
    --> this : gradSqOf i Th x ≤ 3960 * outf (x i)
    simp only [gradSqOf,pd_comp (hasDerivAt_cos _) hx,pd_comp (hasDerivAt_sin _) hx,molecule,Fin.sum_univ_three,mul_pow,neg_sq,sin_sq] at this ⊢
    --> this : pd (unitOf i 0) Th x ^ 2 + pd (unitOf i 1) Th x ^ 2 + pd (unitOf i 2) Th x ^ 2 ≤ 3960 * outf (x i)
    --> ⊢ ((1 - cos (Th x) ^ 2) * pd (unitOf i 0) Th x ^ 2 + (1 - cos (Th x) ^ 2) * pd (unitOf i 1) Th x ^ 2 + (1 - cos (Th x) ^ 2) * pd (unitOf i 2) Th x ^ 2) / (2 * 1) + (cos (Th x) ^ 2 * pd (unitOf i 0) Th x ^ 2 + cos (Th x) ^ 2 * pd (unitOf i 1) Th x ^ 2 + cos (Th x) ^ 2 * pd (unitOf i 2) Th x ^ 2) / (2 * 1) ≤ 1980 * outf (x i)
    linarith
  have s : ∫ x,(sin (Th x)*f x)^2≤∫ x,(∑ i,outf (x i))*f x^2 := integral_mono (by fun_prop) io fun x=>by simp only [mul_pow];gcongr;/-> x : Config 18  ⊢ sin (Th x) ^ 2 ≤ ∑ i, outf (x i) -/ exact Ths x
  have s0 : 0≤∫ x,(sin (Th x)*f x)^2 := by positivity
  have n : (∫ x,(cos (Th x)*f x)^2)=1-∫ x,(sin (Th x)*f x)^2 := by
    rw [←h1,←integral_sub (by fun_prop) (by fun_prop)];congr 1;ext x;simp only [mul_pow,sin_sq];/-> x : Config 18  ⊢ cos (Th x) ^ 2 * f x ^ 2 = f x ^ 2 - (1 - cos (Th x) ^ 2) * f x ^ 2 -/ ring
  have lt : Mol.energy (fun x=>cos (Th x)*f x)<E*∫ x,(cos (Th x)*f x)^2 := by rw [n];/-> ⊢ (Mol.energy fun x => cos (Th x) * f x) < E * (1 - ∫ (x : Config 18), (sin (Th x) * f x) ^ 2) -/ nlinarith
  have R : QM.Regular (Mol.confine region) := (regular_molecule 18 9 nuclei).restrict ad (by nlinarith) (by
    --> ⊢ ∀ (t : ℝ) (f g : Config 18 → ℝ), Test f → Test g → (∀ (x : Fin 18 → Space), f x ≠ 0 → ∀ (i : Fin 18), x i ∈ region) → (∀ (x : Fin 18 → Space), g x ≠ 0 → ∀ (i : Fin 18), x i ∈ region) → ∀ (x : Fin 18 → Space), (fun x => t * f x + g x) x ≠ 0 → ∀ (i : Fin 18), x i ∈ region
    intro t a b _ _ ha hb x hx
    --> t : ℝ;  a b : Config 18 → ℝ;  a✝¹ : Test a;  a✝ : Test b
    --> ha : ∀ (x : Fin 18 → Space), a x ≠ 0 → ∀ (i : Fin 18), x i ∈ region
    --> hb : ∀ (x : Fin 18 → Space), b x ≠ 0 → ∀ (i : Fin 18), x i ∈ region;  x : Fin 18 → Space
    --> hx : (fun x => t * a x + b x) x ≠ 0
    by_cases z:a x=0
    --> z : a x = 0
    · exact hb x (by simpa [z] using hx)
    --> z : ¬a x = 0
    · exact ha x z)
  exact ⟨R,R.groundEnergy_lt ad lt⟩
end
end

-- Module Lo
def Lo.Facts : Prop :=
  (((1 : ℕ) < Numerics.«NB») ∧ (((Numerics.«rg» (0 : ℕ)) = (0 : ℝ)) ∧ (((2.2 : ℝ) ≤ (Numerics.«rg» Numerics.«NB»)) ∧ (((Numerics.«zg» (0 : ℕ)) ≤ (-(205 : ℝ))) ∧ (((205 : ℝ) ≤ (Numerics.«zg» Numerics.«NZ»)) ∧ (((Numerics.«ef») ≤ (0.06 : ℝ)) ∧ (((Numerics.«rg» Numerics.«NB») ≤ … (the rest restates the numerics in Lean)
section
noncomputable section
open QM Finset Real Numerics
lemma edsy (s i j) (c:ℕ→ℝ) : edge s i j (c i) (c (i-s))=edge s j i (c j) (c (j-s)) := by
  by_cases h:j=i
  --> h : j = i
  · rw [h]
  --> h : ¬j = i
  simp only [edge,h,Ne.symm h,if_false]
  --> ⊢ ((0 - if j = i + s then c i else 0) + if s ≤ i then 0 - if j = i - s then c (i - s) else 0 else 0) = (0 - if i = j + s then c j else 0) + if s ≤ j then 0 - if i = j - s then c (j - s) else 0 else 0
  split_ifs <;> first | omega | rfl | grind
lemma AMsy (m i j) : AM m i j=AM m j i := by
  unfold AM;rw [edsy 1 i j cR,edsy NB i j cZ];by_cases h:j=i
  --> h : j = i
  --> ⊢ (if j = i then dg i + ↑m ^ 2 * ang i else 0) + edge 1 j i (cR j) (cR (j - 1)) + edge NB j i (cZ j) (cZ (j - NB)) = (if i = j then dg j + ↑m ^ 2 * ang j else 0) + edge 1 j i (cR j) (cR (j - 1)) + edge NB j i (cZ j) (cZ (j - NB))
  · rw [h]
  --> h : ¬j = i
  --> ⊢ (if j = i then dg i + ↑m ^ 2 * ang i else 0) + edge 1 j i (cR j) (cR (j - 1)) + edge NB j i (cZ j) (cZ (j - NB)) = (if i = j then dg j + ↑m ^ 2 * ang j else 0) + edge 1 j i (cR j) (cR (j - 1)) + edge NB j i (cZ j) (cZ (j - NB))
  · simp [h,Ne.symm h]
lemma edop (s i) (c d:ℝ) (x:ℕ→ℝ) (h:i<NN) : ∑ j∈range NN,edge s i j c d*x j=eop s i c d (x i) (if i+s<NN then x (i+s) else 0) (x (i-s)) := by
  by_cases k:s≤ i <;> simp [edge,eop,k,add_mul,sub_mul,sum_add_distrib,h,show i-s<NN by omega,mul_sub]
lemma edq (s) (c x:ℕ→ℝ) (z:∀ i,¬i+s<NN→c i=0) : quad NN (fun i j=>edge s i j (c i) (c (i-s))) x=∑ i∈range NN,c i*(x i-x (i+s))^2 := by
  trans ∑ i∈range NN,(x i*(c i*(x i-x (i+s)))+if s≤ i then x i*(c (i-s)*(x i-x (i-s))) else 0)
  --> ⊢ … = ∑ i ∈ range NN, (x i * (c i * (x i - x (i + s))) + if s ≤ i then x i * (c (i - s) * (x i - x (i - s))) else 0)
  · refine sum_congr rfl fun i h=>?_
    --> i : ℕ;  h : i ∈ range NN  ⊢ ∑ j ∈ range NN, x i * … i j * x j = x i * (c i * (x i - x (i + s))) + …
    simp only [mul_assoc,←mul_sum,edop _ _ _ _ _ (mem_range.1 h),eop]
    --> ⊢ x i * (c i * (x i - if i + s < NN then x (i + s) else 0) + if s ≤ i then c (i - s) * (x i - x (i - s)) else 0) = …
    by_cases k:i+s<NN
    --> k : i + s < NN
    · simp [k,mul_add]
    --> k : ¬i + s < NN
    · simp [z i k]
  --> ⊢ ∑ i ∈ range NN, (x i * (c i * (x i - x (i + s))) + if s ≤ i then x i * (c (i - s) * (x i - x (i - s))) else 0) = …
  rw [sum_add_distrib,shiftsum,←sum_add_distrib]
  --> ⊢ ∑ x_1 ∈ range NN, (x x_1 * (c x_1 * (x x_1 - x (x_1 + s))) + if x_1 + s < NN then x (x_1 + s) * (c (x_1 + s - s) * (x (x_1 + s) - x (x_1 + s - s))) else 0) = …
  refine sum_congr rfl fun i _=>?_
  --> i : ℕ;  x✝ : i ∈ range NN
  --> ⊢ (x i * (c i * (x i - x (i + s))) + if i + s < NN then x (i + s) * (c (i + s - s) * (x (i + s) - x (i + s - s))) else 0) = c i * (x i - x (i + s)) ^ 2
  split_ifs with k
  --> k : i + s < NN  ⊢ x i * (c i * (x i - x (i + s))) + … = c i * (x i - x (i + s)) ^ 2
  · simp;/-> ⊢ x i * (c i * (x i - x (i + s))) + x (i + s) * (c i * (x (i + s) - x i)) = c i * (x i - x (i + s)) ^ 2 -/ ring
  --> k : ¬i + s < NN  ⊢ x i * (c i * (x i - x (i + s))) + 0 = c i * (x i - x (i + s)) ^ 2
  · simp [z i k]
lemma AMq (m x) : quad NN (AM m) x=∑ i∈range NN,dg i*x i^2+(m:ℝ)^2*∑ i∈range NN,ang i*x i^2+∑ i∈range NN,cR i*(x i-x (i+1))^2+∑ i∈range NN,cZ i*(x i-x (i+NB))^2 := by
  rw [←edq 1 cR x fun i h=>if_neg h,←edq NB cZ x fun i h=>if_neg h]
  --> ⊢ quad NN (AM m) x = … + quad NN (fun i j => edge 1 i j (cR i) (cR (i - 1))) x + quad NN (fun i j => edge NB i j (cZ i) (cZ (i - NB))) x
  simp only [quad,AM,mul_add,add_mul,sum_add_distrib]
  congr 2
  --> ⊢ ∑ x_1 ∈ range NN, ∑ x_2 ∈ range NN, (x x_1 * if x_2 = x_1 then dg x_1 + ↑m ^ 2 * ang x_1 else 0) * x x_2 = …
  rw [mul_sum,←sum_add_distrib];refine sum_congr rfl fun i h=>?_
  --> i : ℕ;  h : i ∈ range NN
  --> ⊢ ∑ x_1 ∈ range NN, (x i * if x_1 = i then dg i + ↑m ^ 2 * ang i else 0) * x x_1 = dg i * x i ^ 2 + ↑m ^ 2 * (ang i * x i ^ 2)
  simp [mem_range.1 h];/-> ⊢ x i * (dg i + ↑m ^ 2 * ang i) * x i = dg i * x i ^ 2 + ↑m ^ 2 * (ang i * x i ^ 2) -/ ring
lemma blocks (L:ℕ) (f:ℕ→ℝ) : ∑ a∈range (L/49+1),∑ b∈range 7,∑ c∈range (min 7 (L-(a*7+b)*7)),f ((a*7+b)*7+c)=∑ s∈range L,f s := by
  have e (n) : ∑ p∈range n,∑ c∈range (min 7 (L-p*7)),f (p*7+c)=∑ s∈range (min L (n*7)),f s := by
    induction n with
    --> ⊢ ∑ p ∈ range 0, ∑ c ∈ range (min 7 (L - p * 7)), f (p * 7 + c) = ∑ s ∈ range (min L (0 * 7)), f s
    | zero => simp
    | succ n ih =>
      --> ih : ∑ p ∈ range n, ∑ c ∈ range (min 7 (L - p * 7)), f (p * 7 + c) = ∑ s ∈ range (min L (n * 7)), f s
      --> ⊢ ∑ p ∈ range (n + 1), ∑ c ∈ range (min 7 (L - p * 7)), f (p * 7 + c) = ∑ s ∈ range (min L ((n + 1) * 7)), f s
      rw [sum_range_succ,ih,show min L ((n+1)*7)=min L (n*7)+min 7 (L-n*7) by omega,sum_range_add]
      --> ⊢ ∑ s ∈ range (min L (n * 7)), f s + ∑ c ∈ range (min 7 (L - n * 7)), f (n * 7 + c) = ∑ x ∈ range (min L (n * 7)), f x + ∑ x ∈ range (min 7 (L - n * 7)), f (min L (n * 7) + x)
      exact congrArg _ (sum_congr rfl fun c h=>congrArg f (by have:=mem_range.1 h;/-> c : ℕ;  h : c ∈ range (min 7 (L - n * 7));  this : c < min 7 (L - n * 7)  ⊢ n * 7 + c = min L (n * 7) + c -/ omega))
  rw [←sum_range_div_mod]
  --> ⊢ ∑ p ∈ range ((L / 49 + 1) * 7), ∑ c ∈ range (min 7 (L - (p / 7 * 7 + p % 7) * 7)), f ((p / 7 * 7 + p % 7) * 7 + c) = ∑ s ∈ range L, f s
  simp only [Nat.div_add_mod']
  --> ⊢ ∑ x ∈ range ((L / 49 + 1) * 7), ∑ x_1 ∈ range (min 7 (L - x * 7)), f (x * 7 + x_1) = ∑ s ∈ range L, f s
  rw [e,min_eq_left (by omega)]
lemma mpos (h:∀ i<NN,0<ev 2 0 i∧0<Au 2 0 i∧0≤cR i∧0≤cZ i) (x:ℕ→ℝ) : 0≤quad NN (AM 2) x := by
  let f i j := x i^2/ev 2 0 i*(AM 2 i j*ev 2 0 j)
  have a : 0≤∑ i∈range NN,∑ j∈range NN,f i j := sum_nonneg fun i k=>by
    --> i : ℕ;  k : i ∈ range NN  ⊢ 0 ≤ ∑ j ∈ range NN, f i j
    have k:=mem_range.1 k
    --> k : i < NN
    obtain ⟨_,_,-⟩:=h i k
    --> left✝¹ : 0 < ev 2 0 i;  left✝ : 0 < Au 2 0 i
    have : ∑ j∈range NN,AM 2 i j*ev 2 0 j=Au 2 0 i := by
      simp only [AM,add_mul,sum_add_distrib,edop _ _ _ _ _ k];/-> ⊢ ∑ x ∈ range NN, (if x = i then dg i + ↑2 ^ 2 * ang i else 0) * ev 2 0 x + eop 1 i (cR i) (cR (i - 1)) (ev 2 0 i) (if i + 1 < NN then ev 2 0 (i + 1) else 0) (ev 2 0 (i - 1)) + eop NB i (cZ i) (cZ (i - NB)) (ev 2 0 i) (if i + NB < NN then ev 2 0 (i + NB) else 0) (ev 2 0 (i - NB)) = Au 2 0 i -/ simp [Au,k]
    simp only [f,←mul_sum,this];/-> ⊢ 0 ≤ x i ^ 2 / ev 2 0 i * Au 2 0 i -/ positivity
  have b : ∑ i∈range NN,∑ j∈range NN,(f i j+f j i)/2≤quad NN (AM 2) x := sum_le_sum fun i k=>sum_le_sum fun j l=>by
    --> i : ℕ;  k : i ∈ range NN;  j : ℕ;  l : j ∈ range NN  ⊢ (f i j + f j i) / 2 ≤ x i * AM 2 i j * x j
    have k:=mem_range.1 k
    --> k : i < NN
    obtain ⟨u,-,c,d⟩:=h i k
    --> u : 0 < ev 2 0 i;  c : 0 ≤ cR i;  d : 0 ≤ cZ i
    have v:=(h j (mem_range.1 l)).1
    --> v : 0 < ev 2 0 j
    by_cases e:j=i
    --> e : j = i
    · apply le_of_eq;simp only [e,f];field_simp;/-> ⊢ x i ^ 2 * AM 2 i i * (1 + 1) = x i ^ 2 * AM 2 i i * 2 -/ ring
    --> e : ¬j = i
    have n : 0≤-AM 2 i j := by
      have:=(h (i-1) (by omega)).2.2.1;have:=(h (i-NB) (by omega)).2.2.2
      --> this✝ : 0 ≤ cR (i - 1);  this : 0 ≤ cZ (i - NB)
      simp only [AM,edge,e,if_false];/-> ⊢ 0 ≤ -(0 + ((0 - if j = i + 1 then cR i else 0) + if 1 ≤ i then 0 - if j = i - 1 then cR (i - 1) else 0 else 0) + ((0 - if j = i + NB then cZ i else 0) + if NB ≤ i then 0 - if j = i - NB then cZ (i - NB) else 0 else 0)) -/ split_ifs <;> linarith
    rw [←sub_nonneg]
    --> ⊢ 0 ≤ x i * AM 2 i j * x j - (f i j + f j i) / 2
    calc 0≤(-AM 2 i j)*((x i*ev 2 0 j-x j*ev 2 0 i)^2/(2*ev 2 0 i*ev 2 0 j)) := mul_nonneg n (by positivity)
      _=_ := by simp only [f,AMsy 2 j i];field_simp;/-> ⊢ -(AM 2 i j * …) = AM 2 i j * (x i * ev 2 0 j * x j * ev 2 0 i * 2 - (x i ^ 2 * ev 2 0 j ^ 2 + x j ^ 2 * ev 2 0 i ^ 2)) -/ ring
  simp only [←sum_div,sum_add_distrib] at b
  --> b : (∑ x ∈ range NN, ∑ x_1 ∈ range NN, f x x_1 + ∑ x ∈ range NN, ∑ x_1 ∈ range NN, f x_1 x) / 2 ≤ quad NN (AM 2) x
  linarith [sum_comm (s:=range NN) (t:=range NN) (f:=f)]
lemma sector (h:Lo.Facts) (m:ℕ) (hm:m<3) (x) : 0≤quad NN (AM 0) x+(m:ℝ)^2*∑ i∈range NN,ang i*x i^2+∑ a∈range (nk m),(∑ i∈range NN,Au m a i*x i)^2/ed m a := by
  obtain ⟨⟨b,-⟩,-,-,-,-,-,-,p,t0,t1,t2,-⟩:=h
  --> b : 1 < NB
  --> p : ∀ m < 3, (∀ a < nk m, 0 < ed m a) ∧ psd (nk m) fun a b => -∑ i ∈ range NN, Au m a i * ev m b i - if a = b then ed m a else 0
  --> t0 : (∀ i < NN, T0 (i * NB + i + NB) 0 ≠ 0) ∧ (∑ i ∈ range NN, if T0 (i * NB + i + NB) 0 < 0 then 1 else 0) ≤ nk 0
  --> t1 : (∀ i < NN, T1 (i * NB + i + NB) 0 ≠ 0) ∧ (∑ i ∈ range NN, if T1 (i * NB + i + NB) 0 < 0 then 1 else 0) ≤ nk 1
  --> t2 : ∀ i < NN, 0 < ev 2 0 i ∧ 0 < Au 2 0 i ∧ 0 ≤ cR i ∧ 0 ≤ cZ i
  have L (T) := ldl NN NB (nk m) (by omega) (AM m) T (AMsy m) (fun i j h=>by
    --> T : ℕ → ℝ;  i j : ℕ;  h : j + NB < i  ⊢ AM m i j = 0
    simp [AM,edge,show j≠i by omega,show j≠i+1 by omega,show j≠i-1 by omega,show j≠i+NB by omega,show j≠i-NB by omega])
  --> L : ∀ (T : ℕ → ℝ), (∀ (t : ℕ), T t = have i := t / (NB + 1); have j := i + t % (NB + 1) - NB; if t = 0 then 0 else AM m i j - ∑ s ∈ range (min j (t % (NB + 1))), T (t - 1 - s) * T (t - 1 - ((i - j) * NB + s)) / T (t - 1 - ((i - j) * NB + s + (s + 1) * NB))) → (∀ i < NN, T (i * NB + i + NB) ≠ 0) → (∑ i ∈ range NN, if T (i * NB + i + NB) < 0 then 1 else 0) ≤ nk m → IndexLE (fun x => True) (quad NN (AM m)) (nk m)
  have I : IndexLE (fun _=>True) (quad NN (AM m)) (nk m) := by
    interval_cases m
    --> hm : 0 < 3
    --> L : ∀ (T : ℕ → ℝ), (∀ (t : ℕ), T t = have i := t / (NB + 1); have j := i + t % (NB + 1) - NB; if t = 0 then 0 else AM 0 i j - …) → (∀ i < NN, T (i * NB + i + NB) ≠ 0) → … ≤ nk 0 → IndexLE (fun x => True) (quad NN (AM 0)) (nk 0)
    --> ⊢ IndexLE (fun x => True) (quad NN (AM 0)) (nk 0)
    · have r (t) : T0 t 1=1/T0 t 0 := by rw [T0];exact if_neg one_ne_zero
      exact L (T0 · 0) (fun t=>by dsimp only;rw [←blocks,T0];simp only [r,mul_one_div,if_true]) t0.1 t0.2
    --> hm : 1 < 3
    --> L : ∀ (T : ℕ → ℝ), (∀ (t : ℕ), T t = have i := t / (NB + 1); have j := i + t % (NB + 1) - NB; if t = 0 then 0 else AM 1 i j - …) → (∀ i < NN, T (i * NB + i + NB) ≠ 0) → … ≤ nk 1 → IndexLE (fun x => True) (quad NN (AM 1)) (nk 1)
    --> ⊢ IndexLE (fun x => True) (quad NN (AM 1)) (nk 1)
    · have r (t) : T1 t 1=1/T1 t 0 := by rw [T1];exact if_neg one_ne_zero
      exact L (T1 · 0) (fun t=>by dsimp only;rw [←blocks,T1];simp only [r,mul_one_div,if_true]) t1.1 t1.2
    --> hm : 2 < 3
    --> L : ∀ (T : ℕ → ℝ), (∀ (t : ℕ), T t = have i := t / (NB + 1); have j := i + t % (NB + 1) - NB; if t = 0 then 0 else AM 2 i j - …) → (∀ i < NN, T (i * NB + i + NB) ≠ 0) → … ≤ nk 2 → IndexLE (fun x => True) (quad NN (AM 2)) (nk 2)
    --> ⊢ IndexLE (fun x => True) (quad NN (AM 2)) (nk 2)
    · exact ⟨0,fun x _ _=>mpos t2 x⟩
  --> I : IndexLE (fun x => True) (quad NN (AM m)) (nk m)
  have := frank (u:=ev m) (g:=Au m) (AMsy m) I (fun a i h=>by
    --> a i : ℕ;  h : i < NN  ⊢ ∑ j ∈ range NN, AM m i j * ev m a j = Au m a i
    simp only [AM,add_mul,sum_add_distrib,edop _ _ _ _ _ h];simp [Au,h]) (p m hm).1 (p m hm).2 x
  --> this : 0 ≤ quad NN (AM m) x + ∑ a ∈ range (nk m), (∑ i ∈ range NN, Au m a i * x i) ^ 2 / ed m a
  rw [AMq] at this ⊢;push_cast;/-> this : 0 ≤ ∑ i ∈ range NN, dg i * x i ^ 2 + ↑m ^ 2 * ∑ i ∈ range NN, ang i * x i ^ 2 + ∑ i ∈ range NN, cR i * (x i - x (i + 1)) ^ 2 + ∑ i ∈ range NN, cZ i * (x i - x (i + NB)) ^ 2 + …  ⊢ 0 ≤ ∑ i ∈ range NN, dg i * x i ^ 2 + 0 ^ 2 * ∑ i ∈ range NN, ang i * x i ^ 2 + ∑ i ∈ range NN, cR i * (x i - x (i + 1)) ^ 2 + ∑ i ∈ range NN, cZ i * (x i - x (i + NB)) ^ 2 + … + … -/ linarith
def Uw (w:ℝ) (y:Space) := ∑ a∈range NQ,cq a*softCoulomb (1/√(w+cv a)) ‖y-!₂[0,0,cp a]‖-1/√(2*π*w)
def UU (y:Space) := (range (NN+1)).sup' ⟨0,by simp⟩ fun n=>Uw (wd n) y
lemma UUle {n} (h:n≤NN) (y) : Uw (wd n) y≤UU y := le_sup' (fun n=>Uw (wd n) y) (mem_range.2 (by omega))
lemma UUex (y) : ∃ n∈range (NN+1),UU y=Uw (wd n) y := exists_mem_eq_sup' _ _
@[fun_prop] lemma UUc : Continuous UU := by
  refine Continuous.finset_sup'_apply _ fun n _=>?_
  --> n : ℕ;  x✝ : n ∈ range (NN + 1)  ⊢ Continuous (Uw (wd n))
  unfold Uw softCoulomb;/-> ⊢ Continuous fun y => ∑ a ∈ range NQ, cq a * (2 / √π * ∫ (t : ℝ) in 0..1 / √(wd n + cv a), rexp (-t ^ 2 * ‖y - !₂[0, 0, cp a]‖ ^ 2)) - 1 / √(2 * π * wd n) -/ fun_prop
@[fun_prop] lemma UUs : Slow UU := by
  refine .of_bounded UUc.measurable (∑ n∈range (NN+1),(∑ a∈range NQ,|cq a| *(2*(1/√(wd n+cv a))/√π)+|1/√(2*π*wd n)|)) fun y=>?_
  --> y : Space
  --> ⊢ |UU y| ≤ ∑ n ∈ range (NN + 1), (∑ a ∈ range NQ, |cq a| * (2 * (1 / √(wd n + cv a)) / √π) + |1 / √(2 * π * wd n)|)
  obtain ⟨n,h,e⟩:=UUex y
  --> n : ℕ;  h : n ∈ range (NN + 1);  e : UU y = Uw (wd n) y
  refine le_trans ?_ (single_le_sum (fun _ _=>by positivity) h)
  --> ⊢ |UU y| ≤ ∑ a ∈ range NQ, |cq a| * (2 * (1 / √(wd n + cv a)) / √π) + |1 / √(2 * π * wd n)|
  rw [e];refine (abs_sub _ _).trans (add_le_add ((abs_sum_le_sum_abs _ _).trans (sum_le_sum fun a _=>?_)) le_rfl)
  --> a : ℕ;  x✝ : a ∈ range NQ
  --> ⊢ |cq a * softCoulomb (1 / √(wd n + cv a)) ‖y - !₂[0, 0, cp a]‖| ≤ |cq a| * (2 * (1 / √(wd n + cv a)) / √π)
  rw [abs_mul];gcongr;/-> ⊢ |softCoulomb (1 / √(wd n + cv a)) ‖y - !₂[0, 0, cp a]‖| ≤ 2 * (1 / √(wd n + cv a)) / √π -/ exact abs_softCoulomb_le (by positivity) _
def sn (p:ℝ) (y:Space) := 1/√(‖y-!₂[0,0,p]‖^2+0.000001^2)
@[fun_prop] lemma snc (p) : Continuous (sn p) := continuous_const.div (by fun_prop) fun _=>by positivity
@[fun_prop] lemma sns (p) : Slow (sn p) := .of_bounded (snc p).measurable (1/√(0+0.000001^2)) fun y=>by
  --> ⊢ |sn p y| ≤ 1 / √(0 + 1e-6 ^ 2)
  unfold sn;rw [abs_of_nonneg (by positivity)];gcongr;/-> ⊢ 0 ≤ ‖y - !₂[0, 0, p]‖ ^ 2 -/ positivity
def VV (y:Space) := UU y-(5*sn (-2.57) y+6*sn 0 y+5*sn 2.57 y+sn (-4.794) y+sn 4.794 y)-ef
@[fun_prop] lemma VVc : Continuous VV := by unfold VV;/-> ⊢ Continuous fun y => UU y - (5 * sn (-2.57) y + 6 * sn 0 y + 5 * sn 2.57 y + sn (-4.794) y + sn 4.794 y) - ef -/ fun_prop
@[fun_prop] lemma VVs : Slow VV := by unfold VV;/-> ⊢ Slow fun y => UU y - (5 * sn (-2.57) y + 6 * sn 0 y + 5 * sn 2.57 y + sn (-4.794) y + sn 4.794 y) - ef -/ fun_prop
lemma boyst (x y) : boys 0 x+(x-y)*boys 1 x≤boys 0 y := by
  change II _ _ _+_*II _ _ _≤II _ _ _
  rw [←IImul,←IIadd (by fun_prop) (by fun_prop)]
  refine IIle zero_le_one fun t _ _=>?_
  rw [show -y*t^2=-x*t^2+(x-y)*t^2 by ring,exp_add]
  have := mul_le_mul_of_nonneg_left (add_one_le_exp ((x-y)*t^2)) (exp_pos (-x*t^2)).le
  simp only [Nat.reduceMul];linarith
def tang (k n:ℕ) (p u:ℝ) := tng k n p u (fb 0 (u^2*(tm n+(zc n-p)^2)))
lemma tnge (k n a) : tng k n (cp a) (1/√(wd n+cv a)) (bt n a)=tang k n (cp a) (1/√(wd n+cv a)) := rfl
lemma Vcell (h:Lo.Facts) {n} (hn:n<NN) (r0:0≤ra n) (t z) (z1:za n≤z) (z2:z≤zb n) (r) (r1:ra n≤r) (r2:r≤rb n) : V0 n+co n 1*(r^2-tm n)+co n 2*(z-zc n)≤VV (cyl r t z) := by
  let L (f:ℕ→ℝ) := f 0+f 1*(r^2-tm n+(z-zc n)^2)+f 2*(z-zc n)
  have c (p) : L (chord · n p)≤-sn p (cyl r t z) := by
    have a : slo n p≤r^2+(z-p)^2 := by
      rw [slo,←sq_abs (z-p)];gcongr
      --> ⊢ max 0 (max (za n - p) (p - zb n)) ≤ |z - p|
      exact max_le (abs_nonneg _) (max_le (by linarith [le_abs_self (z-p)]) (by linarith [neg_abs_le (z-p)]))
    have b : r^2+(z-p)^2≤ shi n p := add_le_add (by nlinarith) (sq_le_sq' (by linarith [le_max_right (zb n-p) (p-za n)]) (by linarith [le_max_left (zb n-p) (p-za n)]))
    have s0 : 0≤ slo n p := by unfold slo;/-> ⊢ 0 ≤ ra n ^ 2 + max 0 (max (za n - p) (p - zb n)) ^ 2 -/ positivity
    have k (l s h:ℝ) (l0:0<l) (a:l≤ s) (b:s≤h) : (s^2-l^2)/(l*h*(l+h))-1/l≤-(1/s) := by
      have s0:=l0.trans_le a;have h0:=s0.trans_le b
      --> s0 : 0 < s;  h0 : 0 < h
      rw [←sub_nonneg] at a b ⊢
      --> a : 0 ≤ s - l;  b : 0 ≤ h - s  ⊢ 0 ≤ -(1 / s) - ((s ^ 2 - l ^ 2) / (l * h * (l + h)) - 1 / l)
      calc 0≤(s-l)*(h-s)*(s+l+h)/(s*l*h*(l+h)) := by positivity
        _=_ := by field_simp;/-> ⊢ (s - l) * (h - s) * (s + l + h) = -(l * h * (l + h)) - s * (s ^ 2 - l ^ 2 - h * (l + h)) -/ ring
    rw [sn,cyl_n]
    --> ⊢ (L fun x => chord x n p) ≤ -(1 / √(r ^ 2 + (z - p) ^ 2 + 1e-6 ^ 2))
    refine le_trans (le_of_eq ?_) (k √(slo n p+0.000001^2) _ √(shi n p+0.000001^2) (by positivity) (by gcongr) (by gcongr))
    --> ⊢ (L fun x => chord x n p) = (√(r ^ 2 + (z - p) ^ 2 + 1e-6 ^ 2) ^ 2 - √(slo n p + 1e-6 ^ 2) ^ 2) / (√(slo n p + 1e-6 ^ 2) * √(shi n p + 1e-6 ^ 2) * (√(slo n p + 1e-6 ^ 2) + √(shi n p + 1e-6 ^ 2))) - 1 / √(slo n p + 1e-6 ^ 2)
    rw [sq_sqrt (x:=r^2+_+_) (by positivity)]
    --> ⊢ (L fun x => chord x n p) = (r ^ 2 + (z - p) ^ 2 + 1e-6 ^ 2 - √(slo n p + 1e-6 ^ 2) ^ 2) / … - 1 / √(slo n p + 1e-6 ^ 2)
    norm_num [L,chord,aff,-mul_inv_rev,-one_div];ring
  have g (p w) : L (tang · n p (1/√w))≤ softCoulomb (1/√w) ‖cyl r t z-!₂[0,0,p]‖ := by
    rw [softCoulomb_eq_boys,cyl_n]
    --> ⊢ (L fun x => tang x n p (1 / √w)) ≤ 2 * (1 / √w) / √π * boys 0 ((1 / √w) ^ 2 * (r ^ 2 + (z - p) ^ 2))
    refine le_trans (le_of_eq ?_) (mul_le_mul_of_nonneg_left (boyst ((1/√w)^2*(tm n+(zc n-p)^2)) _) (by positivity))
    --> ⊢ (L fun x => tang x n p (1 / √w)) = 2 * (1 / √w) / √π * (boys 0 ((1 / √w) ^ 2 * (tm n + (zc n - p) ^ 2)) + ((1 / √w) ^ 2 * (tm n + (zc n - p) ^ 2) - (1 / √w) ^ 2 * (r ^ 2 + (z - p) ^ 2)) * boys 1 ((1 / √w) ^ 2 * (tm n + (zc n - p) ^ 2)))
    generalize 1/√w=u
    --> u : ℝ
    --> ⊢ (L fun x => tang x n p u) = 2 * u / √π * (boys 0 (u ^ 2 * (tm n + (zc n - p) ^ 2)) + (u ^ 2 * (tm n + (zc n - p) ^ 2) - u ^ 2 * (r ^ 2 + (z - p) ^ 2)) * boys 1 (u ^ 2 * (tm n + (zc n - p) ^ 2)))
    simp [L,tang,tng,aff,fb_eq,fu1];/-> ⊢ 2 * u / √π * … + -(2 * u / √π * (u ^ 2 * …) * (r ^ 2 - tm n + (z - zc n) ^ 2)) + -(2 * u / √π * (2 * (u ^ 2 * boys 1 (u ^ 2 * (tm n + (zc n - p) ^ 2))) * (zc n - p)) * (z - zc n)) = 2 * u / √π * (boys 0 (u ^ 2 * (tm n + (zc n - p) ^ 2)) + (u ^ 2 * (tm n + (zc n - p) ^ 2) - u ^ 2 * (r ^ 2 + (z - p) ^ 2)) * boys 1 (u ^ 2 * (tm n + (zc n - p) ^ 2))) -/ ring
  have G := sum_le_sum fun a (k:a∈range NQ)=>mul_le_mul_of_nonneg_left (g (cp a) (wd n+cv a)) (h.2.2.2.1 a (mem_range.1 k)).1
  --> G : (∑ i ∈ range NQ, cq i * L fun x => tang x n (cp i) (1 / √(wd n + cv i))) ≤ ∑ i ∈ range NQ, cq i * softCoulomb (1 / √(wd n + cv i)) ‖cyl r t z - !₂[0, 0, cp i]‖
  have u := UUle hn.le (cyl r t z)
  --> u : Uw (wd n) (cyl r t z) ≤ UU (cyl r t z)
  have m : L (co n)-1/√(2*π*wd n)-ef≤VV (cyl r t z) := by
    simp only [L] at G c ⊢
    --> c : ∀ (p : ℝ), chord 0 n p + chord 1 n p * (r ^ 2 - tm n + (z - zc n) ^ 2) + chord 2 n p * (z - zc n) ≤ -sn p (cyl r t z)
    --> G : ∑ x ∈ range NQ, cq x * (tang 0 n (cp x) (1 / √(wd n + cv x)) + tang 1 n (cp x) (1 / √(wd n + cv x)) * (r ^ 2 - tm n + (z - zc n) ^ 2) + tang 2 n (cp x) (1 / √(wd n + cv x)) * (z - zc n)) ≤ …
    --> ⊢ co n 0 + co n 1 * (r ^ 2 - tm n + (z - zc n) ^ 2) + co n 2 * (z - zc n) - 1 / √(2 * π * wd n) - ef ≤ VV (cyl r t z)
    generalize r^2-tm n+(z-zc n)^2=X at G c ⊢
    --> X : ℝ;  G : ∑ x ∈ range NQ, cq x * (… + … * X + …) ≤ …
    --> c : ∀ (p : ℝ), chord 0 n p + chord 1 n p * X + chord 2 n p * (z - zc n) ≤ -sn p (cyl r t z)
    --> ⊢ co n 0 + co n 1 * X + co n 2 * (z - zc n) - 1 / √(2 * π * wd n) - ef ≤ VV (cyl r t z)
    simp only [mul_add,←mul_assoc,sum_add_distrib,←sum_mul] at G
    --> G : ∑ x ∈ range NQ, cq x * … + (∑ i ∈ range NQ, cq i * tang 1 n (cp i) (1 / √(wd n + cv i))) * X + (∑ i ∈ range NQ, cq i * tang 2 n (cp i) (1 / √(wd n + cv i))) * (z - zc n) ≤ …
    have e (k) : ∑ a∈range 5,nZ a*chord k n (nP a)=5*chord k n (-2.57)+6*chord k n 0+5*chord k n 2.57+chord k n (-4.794)+chord k n 4.794 := by norm_num [sum_range_succ,nZ,nP]
    simp only [co,tnge,e,VV,Uw] at u ⊢
    --> u : ∑ a ∈ range NQ, cq a * softCoulomb (1 / √(wd n + cv a)) ‖cyl r t z - !₂[0, 0, cp a]‖ - 1 / √(2 * π * wd n) ≤ UU (cyl r t z)
    --> ⊢ (long)
    linarith [c 0,c 2.57,c (-2.57),c 4.794,c (-4.794)]
  have q : (z-zc n)^2≤(zb n-za n)^2/4 := by unfold zc;/-> ⊢ (z - (za n + zb n) / 2) ^ 2 ≤ (zb n - za n) ^ 2 / 4 -/ nlinarith only [z1,z2]
  simp only [L,V0] at m ⊢
  --> m : co n 0 + co n 1 * (r ^ 2 - tm n + (z - zc n) ^ 2) + co n 2 * (z - zc n) - 1 / √(2 * π * wd n) - ef ≤ VV (cyl r t z)
  --> ⊢ co n 0 + min (co n 1) 0 * ((zb n - za n) ^ 2 / 4) - 1 / √(2 * π * wd n) - ef + co n 1 * (r ^ 2 - tm n) + co n 2 * (z - zc n) ≤ VV (cyl r t z)
  linarith [mul_le_mul_of_nonpos_left q (min_le_right (co n 1) 0),mul_le_mul_of_nonneg_right (min_le_left (co n 1) 0) (sq_nonneg (z-zc n))]
lemma Vfar (h:Lo.Facts) (r t z) (hz:z∉Set.Ioc (zg 0) (zg NZ)) : -0.155≤VV (cyl r t z) := by
  obtain ⟨⟨-,-,-,a,b,e,-⟩,-,-,q,⟨-,w⟩,-⟩:=h
  --> a : zg 0 ≤ -205;  b : 205 ≤ zg NZ;  e : ef ≤ 6e-2;  q : ∀ i < NQ, 0 ≤ cq i ∧ 0 < cv i
  --> w : 1 / √(2 * π * wd NN) ≤ 5e-3
  have c (p:ℝ) (_: -5≤p) (_:p≤5) : sn p (cyl r t z)≤1/200 := by
    rw [sn,cyl_n];gcongr;apply le_sqrt_of_sq_le
    --> ⊢ 200 ^ 2 ≤ r ^ 2 + (z - p) ^ 2 + 1e-6 ^ 2
    have : z-p≤-200∨200≤z-p := by by_contra! k;/-> k : -200 < z - p ∧ z - p < 200  ⊢ False -/ exact hz ⟨by linarith,by linarith⟩
    rcases this with k|k <;> nlinarith only [k,sq_nonneg r]
  have u := UUle le_rfl (cyl r t z)
  --> u : Uw (wd NN) (cyl r t z) ≤ UU (cyl r t z)
  have := sum_nonneg fun a (k:a∈range NQ)=>mul_nonneg (q a (mem_range.1 k)).1 (softCoulomb_nonneg (μ:=1/√(wd NN+cv a)) (by positivity) ‖cyl r t z-!₂[0,0,cp a]‖)
  --> this : 0 ≤ ∑ i ∈ range NQ, cq i * softCoulomb (1 / √(wd NN + cv i)) ‖cyl r t z - !₂[0, 0, cp i]‖
  unfold Uw at u;unfold VV
  --> u : ∑ a ∈ range NQ, cq a * softCoulomb (1 / √(wd NN + cv a)) ‖cyl r t z - !₂[0, 0, cp a]‖ - 1 / √(2 * π * wd NN) ≤ UU (cyl r t z)
  --> ⊢ -0.155 ≤ UU (cyl r t z) - (5 * sn (-2.57) (cyl r t z) + 6 * sn 0 (cyl r t z) + 5 * sn 2.57 (cyl r t z) + sn (-4.794) (cyl r t z) + sn 4.794 (cyl r t z)) - ef
  grw [c,c,c,c,c]
  --> ⊢ -0.155 ≤ UU (cyl r t z) - (5 * (1 / 200) + 6 * (1 / 200) + 5 * (1 / 200) + 1 / 200 + 1 / 200) - ef
  all_goals linarith
lemma snh {u:Space→ℝ} (hu:Test u) (p:ℝ) : ∫ y,1/‖y-!₂[0,0,p]‖*u y^2≤(∫ y,sn p y*u y^2)+0.000004*∫ y,gradSq u y := by
  have : ∫ y,1/‖y-!₂[0,0,p]‖*u y^2≤∫ y,(sn p y*u y^2+0.000001*(1/‖y-!₂[0,0,p]‖^2*u y^2)) := by
    refine integral_mono (by fun_prop) (by fun_prop) fun y=>?_
    --> y : WithLp 2 (Fin 3 → ℝ)
    --> ⊢ 1 / ‖y - !₂[0, 0, p]‖ * u y ^ 2 ≤ sn p y * u y ^ 2 + 1e-6 * (1 / ‖y - !₂[0, 0, p]‖ ^ 2 * u y ^ 2)
    simp only [←mul_assoc,←add_mul,sn];gcongr
    --> ⊢ 1 / ‖y - !₂[0, 0, p]‖ ≤ 1 / √(‖y - !₂[0, 0, p]‖ ^ 2 + 1e-6 ^ 2) + 1e-6 * (1 / ‖y - !₂[0, 0, p]‖ ^ 2)
    have r0:=norm_nonneg (y-!₂[0,0,p])
    --> r0 : 0 ≤ ‖y - !₂[0, 0, p]‖
    generalize ‖y-!₂[0,0,p]‖=r at *
    --> r : ℝ;  r0 : 0 ≤ r  ⊢ 1 / r ≤ 1 / √(r ^ 2 + 1e-6 ^ 2) + 1e-6 * (1 / r ^ 2)
    rcases r0.eq_or_lt with rfl|r0
    --> r0 : 0 ≤ 0  ⊢ 1 / 0 ≤ 1 / √(0 ^ 2 + 1e-6 ^ 2) + 1e-6 * (1 / 0 ^ 2)
    · simp
    --> r0 : 0 < r
    have : √(r^2+0.000001^2)≤r+0.000001 := sqrt_le_iff.2 ⟨by positivity,by linarith⟩
    grw [this]
    --> ⊢ 1 / r ≤ 1 / (r + 1e-6) + 1e-6 * (1 / r ^ 2)
    field_simp;/-> ⊢ r * (r + 1e-6) ≤ r ^ 2 + 1e-6 * (r + 1e-6) -/ linarith
  rw [integral_add (by fun_prop) (by fun_prop),integral_const_mul] at this
  --> this : … ≤ (∫ (a : Space), sn p a * u a ^ 2) + 1e-6 * ∫ (a : Space), 1 / ‖a - !₂[0, 0, p]‖ ^ 2 * u a ^ 2
  linarith [hardy hu !₂[0,0,p]]
end
end

-- Module Geo
section
noncomputable section
open QM Finset Real Numerics
def XA (n:ℕ) : Ax := if h:0≤ra n∧ra n<rb n then AR h.1 h.2 else AZ zero_lt_one
def YA (n:ℕ) : Ax := if h:za n<zb n then AZ h else AZ zero_lt_one
def CA (n:ℕ) (F:Space→ℝ) (t:ℝ) := A2 (XA n) (YA n) fun r z=>F (cyl r t z)
lemma CAc (n) {F} (h:Continuous F) : Continuous (CA n F) := by unfold CA A2;/-> ⊢ Continuous fun t => Av (YA n) fun y => Av (XA n) fun x => (fun r z => F (cyl r t z)) x y -/ fun_prop
def ur (u:Space→ℝ) (t r z:ℝ) := cos t*pd (unit 0) u (cyl r t z)+sin t*pd (unit 1) u (cyl r t z)
def ut (u:Space→ℝ) (t r z:ℝ) := -sin t*pd (unit 0) u (cyl r t z)+cos t*pd (unit 1) u (cyl r t z)
def CD (n:ℕ) (u:Space→ℝ) (t:ℝ) := A2 (XA n) (YA n) fun r z=>r*ut u t r z
def den (u:Space→ℝ) (y) := 0.499928*gradSq u y+VV y*u y^2
variable {u:Space→ℝ} {n:ℕ}
section
variable (hu:Test u)
include hu
lemma pdc (v) : Continuous (pd v u) := (hu.smooth.continuous_fderiv (by simp)).clm_apply continuous_const
lemma denc : Continuous (den u) := by have:=pdc hu;have:=hu.smooth.continuous;unfold den gradSq;/-> this✝ : ∀ (v : Space), Continuous (pd v u);  this : Continuous u  ⊢ Continuous fun y => 0.499928 * ∑ k, pd (unit k) u y ^ 2 + VV y * u y ^ 2 -/ fun_prop
lemma curve {a b c:ℝ→ℝ} {p q r x:ℝ} (A:HasDerivAt a p x) (B:HasDerivAt b q x) (C:HasDerivAt c r x) : HasDerivAt (fun x=>u !₂[a x,b x,c x]) (p*pd (unit 0) u !₂[a x,b x,c x]+q*pd (unit 1) u !₂[a x,b x,c x]+r*pd (unit 2) u !₂[a x,b x,c x]) x := by
  have d : HasDerivAt (fun x=>(!₂[a x,b x,c x]:Space)) (p•unit 0+q•unit 1+r•unit 2) x := (((A.smul_const (unit 0)).add (B.smul_const (unit 1))).add (C.smul_const (unit 2))).congr_of_eventuallyEq (.of_forall fun x=>by ext k;fin_cases k <;> simp [unit])
  exact ((hu.smooth.differentiable (by simp) _).hasFDerivAt.comp_hasDerivAt x d).congr_deriv (by simp [pd])
lemma dur (t r z) : HasDerivAt (fun r=>u (cyl r t z)) (ur u t r z) r := (curve hu ((hasDerivAt_id' r).mul_const _) ((hasDerivAt_id' r).mul_const _) (hasDerivAt_const r z)).congr_deriv (by simp [ur,cyl])
lemma duz (t z r) : HasDerivAt (fun z=>u (cyl r t z)) (pd (unit 2) u (cyl r t z)) z := (curve hu (hasDerivAt_const z _) (hasDerivAt_const z _) (hasDerivAt_id' z)).congr_deriv (by simp [cyl])
lemma dCA (n t) : HasDerivAt (CA n u) (CD n u t) t := by
  have:=pdc hu;have:=hu.smooth.continuous
  --> this✝ : ∀ (v : Space), Continuous (pd v u);  this : Continuous u
  unfold CA CD A2 Av ut
  --> ⊢ HasDerivAt (fun t => II (YA n).a (YA n).b fun x => (YA n).w x * (fun y => II (XA n).a (XA n).b fun x => (XA n).w x * (fun x => (fun r z => u (cyl r t z)) x y) x) x) (II (YA n).a (YA n).b fun x => (YA n).w x * (fun y => II (XA n).a (XA n).b fun x => (XA n).w x * (fun x => (fun r z => r * (-sin t * pd (unit 0) u (cyl r t z) + cos t * pd (unit 1) u (cyl r t z))) x y) x) x) t
  refine IIder (F:=fun t z=>(YA n).w z*II (XA n).a (XA n).b fun r=>(XA n).w r*u (cyl r t z)) (G:=fun t z=>(YA n).w z*II (XA n).a (XA n).b fun r=>(XA n).w r*(r*(-sin t*pd (unit 0) u (cyl r t z)+cos t*pd (unit 1) u (cyl r t z)))) (YA n).l.le (fun t z=>.const_mul _ ?_) t (by fun_prop) (by fun_prop)
  --> z : ℝ
  --> ⊢ HasDerivAt (fun x => II (XA n).a (XA n).b fun r => (XA n).w r * u (cyl r x z)) (II (XA n).a (XA n).b fun r => (XA n).w r * (r * …)) t
  refine IIder (F:=fun t r=>(XA n).w r*u (cyl r t z)) (G:=fun t r=>(XA n).w r*(r*(-sin t*pd (unit 0) u (cyl r t z)+cos t*pd (unit 1) u (cyl r t z)))) (XA n).l.le (fun t r=>.const_mul _ ?_) t (by fun_prop) (by fun_prop)
  --> r : ℝ  ⊢ HasDerivAt (fun x => u (cyl r x z)) … t
  exact (curve hu ((hasDerivAt_cos t).const_mul r) ((hasDerivAt_sin t).const_mul r) (hasDerivAt_const t z)).congr_deriv (by unfold cyl;/-> ⊢ r * -sin t * pd (unit 0) u !₂[r * cos t, r * sin t, z] + r * cos t * pd (unit 1) u !₂[r * cos t, r * sin t, z] + 0 * pd (unit 2) u !₂[r * cos t, r * sin t, z] = r * (-sin t * pd (unit 0) u !₂[r * cos t, r * sin t, z] + cos t * pd (unit 1) u !₂[r * cos t, r * sin t, z]) -/ ring)
end
lemma gsq (r t z) : gradSq u (cyl r t z)=ur u t r z^2+pd (unit 2) u (cyl r t z)^2+ut u t r z^2 := by
  simp only [gradSq,Fin.sum_univ_three,ur,ut,add_sq,mul_pow,neg_sq,sin_sq];ring
def Wall (u:Space→ℝ) := ∀ y:Space,2.2^2≤y 0^2+y 1^2→u y=0
def I3 (a b z:ℝ) (H:ℝ→ℝ→ℝ→ℝ) := II (-π) π fun t=>II a b fun r=>r*H r t z
lemma cylI {F:Space→ℝ} {S:Set Space} {B:Set ℝ} {a b:ℝ} (H:ℝ→ℝ→ℝ→ℝ) (h:Integrable (S.indicator F)) (hB:MeasurableSet B) (a0:0≤a) (l:a≤b) (hs:∀ r>0,∀ t z,cyl r t z∈S↔r∈Set.Ioc a b∧z∈B) (e:∀ r>0,∀ t∈Set.Ioo (-π) π,∀ z,F (cyl r t z)=H r t z) (c:Continuous fun p:ℝ×ℝ×ℝ=>H p.1 p.2.1 p.2.2) : ∫ x,S.indicator F x=∫ z in B,I3 a b z H := by
  rw [cyl_set h measurableSet_Ioc hB (fun r h=>a0.trans_lt h.1) hs]
  --> ⊢ ∫ (z : ℝ) in B, ∫ (p : ℝ × ℝ) in Set.Ioc a b ×ˢ Set.Ioo (-π) π, p.1 * F (cyl p.1 p.2 z) = ∫ (z : ℝ) in B, I3 a b z H
  congr 1;ext z
  --> z : ℝ  ⊢ ∫ (p : ℝ × ℝ) in Set.Ioc a b ×ˢ Set.Ioo (-π) π, p.1 * F (cyl p.1 p.2 z) = I3 a b z H
  rw [setIntegral_congr_fun (g:=fun p:ℝ×ℝ=>p.1*H p.1 p.2 z) (measurableSet_Ioc.prod measurableSet_Ioo) fun p h=>by simp only [e _ (a0.trans_lt h.1.1) _ h.2],I3,IIswap pipi.le l]
  --> ⊢ ∫ (x : ℝ × ℝ) in Set.Ioc a b ×ˢ Set.Ioo (-π) π, x.1 * H x.1 x.2 z ∂volume = II a b fun y => II (-π) π fun x => y * H y x z
  refine (setIntegral_prod _ (((Continuous.continuousOn (by fun_prop)).integrableOn_compact (isCompact_Icc.prod isCompact_Icc)).mono_set (Set.prod_mono Set.Ioc_subset_Icc_self Set.Ioo_subset_Icc_self))).trans ?_
  --> ⊢ ∫ (x : ℝ) in Set.Ioc a b, ∫ (y : ℝ) in Set.Ioo (-π) π, (x, y).1 * H (x, y).1 (x, y).2 z = …
  simp only [II,intervalIntegral.integral_of_le l,intervalIntegral.integral_of_le pipi.le,integral_Ioc_eq_integral_Ioo]
lemma monoN {f:ℕ→ℝ} {N:ℕ} (h:∀ i<N,f i<f (i+1)) {i j} (l:i≤j) (k:j≤N) : f i≤f j := by
  induction j,l using Nat.le_induction with
  | base => rfl
  | succ j _ ih => exact (ih (by omega)).trans (h j k).le
variable (h:Lo.Facts)
include h
lemma nb0 : 0<NB := by have:=h.1.1;/-> this : 1 < NB -/ omega
lemma rok (n) : 0≤ra n∧ra n<rb n := h.2.1 _ (Nat.mod_lt _ (nb0 h))
lemma zok (k:n<NN) : za n<zb n := h.2.2.1 _ ((Nat.div_lt_iff_lt_mul (nb0 h)).2 k)
lemma XAe (n) : XA n=AR (rok h n).1 (rok h n).2 := dif_pos (rok h n)
lemma YAe (k:n<NN) : YA n=AZ (zok h k) := dif_pos _
lemma wall0 (w:Wall u) (t z) : u (cyl (rg NB) t z)=0 := w _ (by rw [cyl_sq];/-> ⊢ 2.2 ^ 2 ≤ rg NB ^ 2 -/ nlinarith [h.1.2.2.1])
lemma cellI (k:n<NN) (H:ℝ→ℝ→ℝ→ℝ) (c:Continuous fun p:ℝ×ℝ×ℝ=>H p.1 p.2.1 p.2.2) : II (za n) (zb n) (fun z=>I3 (ra n) (rb n) z H)=II (-π) π fun t=>ms n*A2 (XA n) (YA n) fun r z=>H r t z := by
  have a:=sub_pos.2 (zok h k)
  --> a : 0 < zb n - za n
  have b:0<rb n^2-ra n^2 := by obtain ⟨_,_⟩:=rok h n;/-> left✝ : 0 ≤ ra n;  right✝ : ra n < rb n -/ nlinarith
  unfold I3;rw [IIswap (zok h k).le pipi.le]
  --> ⊢ (II (-π) π fun y => II (za n) (zb n) fun x => II (ra n) (rb n) fun r => r * H r y x) = …
  simp only [XAe h,YAe h k,A2,Av,AR,AZ,←IImul,ms]
  --> ⊢ … = II (-π) π fun t => II (za n) (zb n) fun x => II (ra n) (rb n) fun x_1 => (rb n ^ 2 - ra n ^ 2) / 2 * (zb n - za n) * (1 / (zb n - za n) * (x_1 / ((rb n ^ 2 - ra n ^ 2) / 2) * H x_1 t x))
  exact IIeq fun t=>IIeq fun z=>IIeq fun r=>by field_simp
lemma plane (hu:Test u) (w:Wall u) (t) : quad NN (AM 0) (CA · u t)+∑ n∈range NN,ang n*CD n u t^2≤∑ n∈range NN,ms n*CA n (den u) t := by
  have c1:=pdc hu;have c2:=hu.smooth.continuous
  --> c1 : ∀ (v : Space), Continuous (pd v u);  c2 : Continuous u
  have K:=h.2.2.2.2.2.1;have P:=h.2.2.2.2.2.2.1
  --> K : ∀ n < NN, 0 < kd n ∧ 0 < kr n ∧ 0 < kz n
  --> P : ∀ n < NN, 0 ≤ aL n ∧ 0 < aR n ∧ 0 < aZ n ∧ 0 < ms n ∧ 0 < tm n
  let R n r := Av (YA n) fun z=>u (cyl r t z)
  let Z n z := Av (XA n) fun r=>u (cyl r t z)
  have C (n) (k:n<NN) : Vc n*ms n*CA n u t^2+aL n*(CA n u t-R n (ra n))^2+aR n*(CA n u t-R n (rb n))^2+aZ n*(CA n u t-Z n (za n))^2+aZ n*(CA n u t-Z n (zb n))^2+ang n*CD n u t^2≤ ms n*CA n (den u) t := by
    obtain ⟨r0,r1⟩:=rok h n
    --> r0 : 0 ≤ ra n;  r1 : ra n < rb n
    obtain ⟨-,-,-,m0,t0⟩:=P n k
    --> m0 : 0 < ms n;  t0 : 0 < tm n
    have c := cell (T:=0.499928) (v:=V0 n) (vc:=Vc n) (inR r0 r1 (co n 1)) (inZ (zok h k) (co n 2)) (fun r z=>u (cyl r t z)) (ur u t) (fun r z=>pd (unit 2) u (cyl r t z)) (fun r z=>VV (cyl r t z)) (K n k).1 (dur hu t) (duz hu t) (Vcell h k r0 t) rfl (by norm_num [kr,Fr]) (by norm_num [kz,Fz]) (K n k).2.1 (K n k).2.2 (hg:=by unfold ur;/-> ⊢ Continuous fun p => cos t * pd (unit 0) u (cyl p.1 t p.2) + sin t * pd (unit 1) u (cyl p.1 t p.2) -/ fun_prop)
    rw [show (AR r0 r1).a=ra n from rfl,show (AR r0 r1).b=rb n from rfl,show (AZ (zok h k)).a=za n from rfl,show (AZ (zok h k)).b=zb n from rfl,←XAe h,←YAe h k] at c
    have m : Av (XA n) (fun r=>r^2)=tm n := by
      have b:0<rb n^2-ra n^2 := by nlinarith only [r0,r1]
      simp only [XAe h,Av,AR,II,div_mul_eq_mul_div,←pow_succ',intervalIntegral.integral_div,integral_pow,tm];norm_num;field_simp;/-> ⊢ (rb n ^ 4 - ra n ^ 4) * 2 ^ 2 = 4 * (rb n ^ 2 - ra n ^ 2) * (ra n ^ 2 + rb n ^ 2) -/ ring
    have a (s:ℝ) : 2*s*CD n u t≤ s^2*tm n+A2 (XA n) (YA n) fun r z=>ut u t r z^2 := by
      have e (r z) : 2*s*(r*ut u t r z)≤ s^2*r^2+ut u t r z^2 := by linarith [sq_nonneg (s*r-ut u t r z)]
      simp only [CD,A2,ut] at e ⊢
      --> e : ∀ (r z : ℝ), 2 * s * (r * (-sin t * pd (unit 0) u (cyl r t z) + cos t * pd (unit 1) u (cyl r t z))) ≤ s ^ 2 * r ^ 2 + (-sin t * pd (unit 0) u (cyl r t z) + cos t * pd (unit 1) u (cyl r t z)) ^ 2
      --> ⊢ (2 * s * Av (YA n) fun y => Av (XA n) fun x => x * (-sin t * pd (unit 0) u (cyl x t y) + cos t * pd (unit 1) u (cyl x t y))) ≤ s ^ 2 * tm n + Av (YA n) fun y => Av (XA n) fun x => (-sin t * pd (unit 0) u (cyl x t y) + cos t * pd (unit 1) u (cyl x t y)) ^ 2
      simpa (disch:=fun_prop) only [Avadd,Avmul,m,Avk] using Avle (YA n) fun z _ _=>Avle (XA n) fun r _ _=>e r z
    have a' : CD n u t^2/tm n≤A2 (XA n) (YA n) fun r z=>ut u t r z^2 := le_trans (le_of_eq (by field_simp;ring)) (sub_le_iff_le_add'.2 (a (CD n u t/tm n)))
    refine le_trans (le_of_eq ?_) (mul_le_mul_of_nonneg_left ((add_le_add c (mul_le_mul_of_nonneg_left a' (show (0:ℝ)≤0.499928 by norm_num))).trans_eq ?_) m0.le)
    · simp only [aL,aR,aZ,ang,CA,R,Z];ring
    --> ⊢ ((A2 (XA n) (YA n) fun x y => 0.499928 * ur u t x y ^ 2 + 0.499928 * pd (unit 2) u (cyl x t y) ^ 2 + VV (cyl x t y) * u (cyl x t y) ^ 2) + 0.499928 * A2 (XA n) (YA n) fun r z => ut u t r z ^ 2) = CA n (den u) t
    · simp only [CA,A2,den,gsq,mul_add,ur,ut]
      simp (disch:=fun_prop) only [Avadd,Avmul];ring
  have S := sum_le_sum fun n k=>C n (mem_range.1 k)
  --> S : ∑ i ∈ range NN, (Vc i * ms i * CA i u t ^ 2 + aL i * (CA i u t - R i (ra i)) ^ 2 + aR i * (CA i u t - R i (rb i)) ^ 2 + aZ i * (CA i u t - Z i (za i)) ^ 2 + aZ i * (CA i u t - Z i (zb i)) ^ 2 + ang i * CD i u t ^ 2) ≤ ∑ i ∈ range NN, ms i * CA i (den u) t
  have ax (n) (e:n%NB+1=NB) : aL (n+1)=0 := by
    have : (n+1)%NB=0 := by rw [←Nat.mod_add_mod,e,Nat.mod_self]
    simp [aL,ra,this,h.1.2.1]
  have A := chain NN 1 aL aR (CA · u t) (fun n=>R n (ra n)) (fun n=>R n (rb n)) (fun n k=>(P n k).1) (fun n k=>(P n k).2.1) (fun n=>by
    --> n : ℕ  ⊢ aL (n + 1) = 0 ∨ R (n + 1) (ra (n + 1)) = R n (rb n)
    by_cases e:n%NB+1=NB
    --> e : n % NB + 1 = NB
    · exact .inl (ax n e)
    --> e : ¬n % NB + 1 = NB
    have dm : (n+1)/NB=n/NB∧(n+1)%NB=n%NB+1 := (Nat.div_mod_unique (nb0 h)).2 ⟨by have:=Nat.mod_add_div n NB;omega,by have:=Nat.mod_lt n (nb0 h);/-> this : n % NB < NB  ⊢ n % NB + 1 < NB -/ omega⟩
    right;simp only [R,YA,AZ,za,zb,ra,rb,dm] <;> congr!) (fun n=>if n%NB+1=NB then aR n else 0) (fun n _=>by
    --> n : ℕ;  x✝ : n < NN
    --> ⊢ (if n % NB + 1 = NB then aR n else 0) = 0 ∨ aL (n + 1) = 0 ∧ R n (rb n) = 0 ∧ (if n % NB + 1 = NB then aR n else 0) = aR n
    by_cases e:n%NB+1=NB
    --> e : n % NB + 1 = NB
    · right;/-> ⊢ aL (n + 1) = 0 ∧ R n (rb n) = 0 ∧ (if n % NB + 1 = NB then aR n else 0) = aR n -/ simp [ax n e,e,R,rb,wall0 h w,Avk]
    --> e : ¬n % NB + 1 = NB
    · simp [e])
  --> A : ∑ n ∈ range NN, ((if n + 1 < NN then aR n * aL (n + 1) / (aR n + aL (n + 1)) else 0) * (CA n u t - CA (n + 1) u t) ^ 2 + (if n % NB + 1 = NB then aR n else 0) * CA n u t ^ 2) ≤ ∑ n ∈ range NN, aL n * (CA n u t - R n (ra n)) ^ 2 + ∑ n ∈ range NN, aR n * (CA n u t - R n (rb n)) ^ 2
  have B := chain NN NB aZ aZ (CA · u t) (fun n=>Z n (za n)) (fun n=>Z n (zb n)) (fun n k=>(P n k).2.2.1.le) (fun n k=>(P n k).2.2.1) (fun n=>by right;simp only [Z,XA,AR,za,zb,ra,rb,Nat.add_mod_right,Nat.add_div_right _ (nb0 h)] <;> congr!) (fun _=>0) (by simp)
  --> B : ∑ n ∈ range NN, ((if n + NB < NN then aZ n * aZ (n + NB) / (aZ n + aZ (n + NB)) else 0) * (CA n u t - CA (n + NB) u t) ^ 2 + 0 * CA n u t ^ 2) ≤ ∑ n ∈ range NN, aZ n * (CA n u t - Z n (za n)) ^ 2 + ∑ n ∈ range NN, aZ n * (CA n u t - Z n (zb n)) ^ 2
  rw [AMq]
  --> ⊢ ∑ i ∈ range NN, dg i * CA i u t ^ 2 + ↑0 ^ 2 * ∑ i ∈ range NN, ang i * CA i u t ^ 2 + ∑ i ∈ range NN, cR i * (CA i u t - CA (i + 1) u t) ^ 2 + ∑ i ∈ range NN, cZ i * (CA i u t - CA (i + NB) u t) ^ 2 + … ≤ …
  simp only [dg,cR,cZ,add_mul,zero_mul,add_zero,sum_add_distrib,Nat.cast_zero] at A B S ⊢
  --> A : ∑ x ∈ range NN, (if x + 1 < NN then aR x * aL (x + 1) / (aR x + aL (x + 1)) else 0) * (CA x u t - CA (x + 1) u t) ^ 2 + ∑ x ∈ range NN, (if x % NB + 1 = NB then aR x else 0) * CA x u t ^ 2 ≤ …
  --> B : ∑ x ∈ range NN, (if x + NB < NN then aZ x * aZ (x + NB) / (aZ x + aZ (x + NB)) else 0) * (CA x u t - CA (x + NB) u t) ^ 2 ≤ …
  --> S : ∑ x ∈ range NN, Vc x * ms x * CA x u t ^ 2 + ∑ x ∈ range NN, aL x * (CA x u t - R x (ra x)) ^ 2 + ∑ x ∈ range NN, aR x * (CA x u t - R x (rb x)) ^ 2 + ∑ x ∈ range NN, aZ x * (CA x u t - Z x (za x)) ^ 2 + ∑ x ∈ range NN, aZ x * (CA x u t - Z x (zb x)) ^ 2 + ∑ x ∈ range NN, ang x * CD x u t ^ 2 ≤ …
  --> ⊢ ∑ x ∈ range NN, Vc x * ms x * CA x u t ^ 2 + ∑ x ∈ range NN, (if x % NB + 1 = NB then aR x else 0) * CA x u t ^ 2 + 0 ^ 2 * … + ∑ i ∈ range NN, (if i + 1 < NN then aR i * aL (i + 1) / (aR i + aL (i + 1)) else 0) * (CA i u t - CA (i + 1) u t) ^ 2 + ∑ i ∈ range NN, (if i + NB < NN then aZ i * aZ (i + NB) / (aZ i + aZ (i + NB)) else 0) * (CA i u t - CA (i + NB) u t) ^ 2 + … ≤ …
  linarith
lemma far (hu:Test u) (w:Wall u) (z) (hz:z∉Set.Ioc (zg 0) (zg NZ)) : 0≤I3 0 (rg NB) z fun r t z=>den u (cyl r t z) := by
  have c1:=pdc hu;have c2:=hu.smooth.continuous;have c3:=denc hu
  --> c1 : ∀ (v : Space), Continuous (pd v u);  c2 : Continuous u;  c3 : Continuous (den u)
  have l : 0<rg NB := by linarith [h.1.2.2.1]
  refine IIpos pipi.le fun t _ _=>?_
  --> t : ℝ;  x✝¹ : -π ≤ t;  x✝ : t ≤ π
  --> ⊢ 0 ≤ II 0 (rg NB) fun r => r * (fun r t z => den u (cyl r t z)) r t z
  have c4 : Continuous fun r=>ur u t r z := by unfold ur;/-> ⊢ Continuous fun r => cos t * pd (unit 0) u (cyl r t z) + sin t * pd (unit 1) u (cyl r t z) -/ fun_prop
  obtain ⟨a,-,b⟩ := (inR le_rfl l 0).2.2.2 _ _ (dur hu t · z) c4
  --> a : (Av (AR ⋯ l) fun x => u (cyl x t z) ^ 2) ≤ (Av (AR ⋯ l) fun r => u (cyl r t z)) ^ 2 + rg NB / ((rg NB ^ 2 - 0 ^ 2) / 2) * (rg NB - 0) ^ 3 * 49 / 240 * Av (AR ⋯ l) fun x => ur u t x z ^ 2
  --> b : 4 * 0 / ((rg NB - 0) ^ 2 * (0 + rg NB)) * ((Av (AR ⋯ l) fun r => u (cyl r t z)) - u (cyl (AR ⋯ l).a t z)) ^ 2 + 4 * (0 + rg NB) / ((rg NB - 0) ^ 2 * (3 * 0 + rg NB)) * ((Av (AR ⋯ l) fun r => u (cyl r t z)) - u (cyl (AR ⋯ l).b t z)) ^ 2 ≤ Av (AR ⋯ l) fun x => ur u t x z ^ 2
  set X:=AR le_rfl l
  have e (r) : 0.499928*ur u t r z^2-0.155*u (cyl r t z)^2≤den u (cyl r t z) := by
    rw [den,gsq];/-> ⊢ … ≤ 0.499928 * (ur u t r z ^ 2 + pd (unit 2) u (cyl r t z) ^ 2 + ut u t r z ^ 2) + VV (cyl r t z) * u (cyl r t z) ^ 2 -/ linarith [mul_le_mul_of_nonneg_right (Vfar h r t z hz) (sq_nonneg (u (cyl r t z))),sq_nonneg (ut u t r z),sq_nonneg (pd (unit 2) u (cyl r t z))]
  have c := Avle X fun r _ _=>e r
  --> c : (Av X fun r => 0.499928 * ur u t r z ^ 2 - 0.155 * u (cyl r t z) ^ 2) ≤ Av X fun r => den u (cyl r t z)
  rw [Avsub (by fun_prop) (by fun_prop),Avmul,Avmul] at c
  --> c : ((0.499928 * Av X fun r => ur u t r z ^ 2) - 0.155 * Av X fun r => u (cyl r t z) ^ 2) ≤ Av X fun r => den u (cyl r t z)
  have p := (sq_nonneg _).trans (Avsq X _ c4)
  --> p : 0 ≤ Av X fun x => ur u t x z ^ 2
  rw [show X.b=rg NB from rfl,wall0 h w] at b
  --> b : … + … * ((Av X fun r => u (cyl r t z)) - 0) ^ 2 ≤ Av X fun x => ur u t x z ^ 2
  have q : rg NB^2≤2.201^2 := by nlinarith only [l,h.1.2.2.2.2.2.2.1]
  have : 0≤Av X fun r=>den u (cyl r t z) := by
    simp at a b;field_simp at a b
    --> a : (Av X fun x => u (cyl x t z) ^ 2) * 240 ≤ (Av X fun r => u (cyl r t z)) ^ 2 * 240 + rg NB ^ 2 * 2 * 49 * Av X fun x => ur u t x z ^ 2
    --> b : (Av X fun r => u (cyl r t z)) ^ 2 * 4 ≤ rg NB ^ 2 * Av X fun x => ur u t x z ^ 2
    linarith [mul_le_mul_of_nonneg_right q p]
  refine (mul_nonneg (show 0≤rg NB^2/2 by positivity) this).trans_eq ?_
  --> ⊢ (rg NB ^ 2 / 2 * Av X fun r => den u (cyl r t z)) = …
  simp only [Av,X,AR,←IImul];/-> ⊢ (II 0 (rg NB) fun x => rg NB ^ 2 / 2 * (x / ((rg NB ^ 2 - 0 ^ 2) / 2) * den u (cyl x t z))) = II 0 (rg NB) fun r => r * den u (cyl r t z) -/ exact IIeq fun r=>by simp;/-> r : ℝ  ⊢ rg NB ^ 2 / 2 * (r / (rg NB ^ 2 / 2) * den u (cyl r t z)) = r * den u (cyl r t z) -/ field_simp
lemma total3 (hu:Test u) (w:Wall u) : II (-π) π (fun t=>∑ n∈range NN,ms n*CA n (den u) t)≤∫ y,den u y := by
  have c3:=denc hu
  --> c3 : Continuous (den u)
  have l : 0<rg NB := by linarith [h.1.2.2.1]
  have I : Integrable (den u) := by unfold den gradSq;/-> ⊢ Integrable (fun y => 0.499928 * ∑ k, pd (unit k) u y ^ 2 + VV y * u y ^ 2) volume -/ fun_prop
  let S (B:Set ℝ) : Set Space := {y|y 0^2+y 1^2≤rg NB^2∧y 2∈B}
  have J (B) (m:MeasurableSet B) : Integrable ((S B).indicator (den u)) := I.indicator ((measurableSet_le (f:=fun y:Space=>y 0^2+y 1^2) (g:=fun _=>rg NB^2) (by fun_prop) measurable_const).inter (m.preimage (f:=fun y:Space=>y 2) (by fun_prop)))
  have E (B m) := cylI (fun r t z=>den u (cyl r t z)) (J B m) m le_rfl l.le (fun r hr t z=>by
    --> B : Set ℝ;  m : MeasurableSet B;  r : ℝ;  hr : r > 0;  t z : ℝ
    --> ⊢ cyl r t z ∈ S B ↔ r ∈ Set.Ioc 0 (rg NB) ∧ z ∈ B
    simp only [S,Set.mem_setOf_eq,cyl_sq,sq_le_sq₀ hr.le l.le];simp [hr,cyl]) (fun _ _ _ _ _=>rfl) (by fun_prop)
  --> E : ∀ (B : Set ℝ), MeasurableSet B → ∫ (x : Space), (S B).indicator (den u) x = ∫ (z : ℝ) in B, I3 0 (rg NB) z fun r t z => den u (cyl r t z)
  let B := Set.Ioc (zg 0) (zg NZ)
  have m : MeasurableSet B := measurableSet_Ioc
  have M : ∫ y,((S B).indicator (den u) y+(S Bᶜ).indicator (den u) y)≤∫ y,den u y := by
    refine integral_mono ((J _ m).add (J _ m.compl)) I fun y=>?_
    --> y : Space  ⊢ (S B).indicator (den u) y + (S Bᶜ).indicator (den u) y ≤ den u y
    by_cases a:y 0^2+y 1^2≤rg NB^2
    --> a : y.ofLp 0 ^ 2 + y.ofLp 1 ^ 2 ≤ rg NB ^ 2
    · by_cases b:y 2∈B <;> simp [S,a,b]
    --> a : ¬y.ofLp 0 ^ 2 + y.ofLp 1 ^ 2 ≤ rg NB ^ 2
    · have : 0≤den u y := by rw [den,w y (by nlinarith [h.1.2.2.1])];simp only [gradSq,sq 0,zero_pow two_ne_zero,mul_zero];/-> ⊢ 0 ≤ 0.499928 * ∑ k, pd (unit k) u y ^ 2 + 0 -/ positivity
      simpa [S,a]
  rw [integral_add (J _ m) (J _ m.compl),E _ m,E _ m.compl] at M
  --> M : ((∫ (z : ℝ) in B, I3 0 (rg NB) z fun r t z => den u (cyl r t z)) + ∫ (z : ℝ) in Bᶜ, I3 0 (rg NB) z fun r t z => den u (cyl r t z)) ≤ ∫ (y : Space), den u y
  refine le_trans (le_add_of_le_of_nonneg (le_of_eq ?_) (setIntegral_nonneg m.compl (far h hu w))) M
  --> ⊢ … = ∫ (z : ℝ) in B, I3 0 (rg NB) z fun r t z => den u (cyl r t z)
  rw [←intervalIntegral.integral_of_le (monoN h.2.2.1 (Nat.zero_le _) le_rfl),IIsum fun n=>by have:=CAc n c3;/-> n : ℕ;  this : Continuous (CA n (den u))  ⊢ Continuous fun t => ms n * CA n (den u) t -/ fun_prop]
  --> ⊢ (∑ i ∈ range NN, II (-π) π fun t => ms i * CA i (den u) t) = ∫ (x : ℝ) in zg 0..zg NZ, I3 0 (rg NB) x fun r t z => den u (cyl r t z)
  have sp (g:ℕ→ℝ) (N) (f:ℝ→ℝ) (c:Continuous f) : ∑ i∈range N,II (g i) (g (i+1)) f=II (g 0) (g N) f := intervalIntegral.sum_integral_adjacent_intervals fun _ _=>c.intervalIntegrable _ _
  refine (sum_congr rfl fun n k=>(cellI h (mem_range.1 k) (fun r t z=>den u (cyl r t z)) (by fun_prop)).symm).trans ?_
  --> ⊢ (∑ n ∈ range NN, II (za n) (zb n) fun z => I3 (ra n) (rb n) z fun r t z => den u (cyl r t z)) = …
  refine (sum_range_div_mod NZ NB fun j i=>II (zg j) (zg (j+1)) fun z=>I3 (rg i) (rg (i+1)) z fun r t z=>den u (cyl r t z)).trans ?_
  --> ⊢ (∑ i ∈ range NZ, ∑ j ∈ range NB, II (zg i) (zg (i + 1)) fun z => I3 (rg j) (rg (j + 1)) z fun r t z => den u (cyl r t z)) = …
  unfold I3
  --> ⊢ (∑ i ∈ range NZ, ∑ j ∈ range NB, II (zg i) (zg (i + 1)) fun z => II (-π) π fun t => II (rg j) (rg (j + 1)) fun r => r * (fun r t z => den u (cyl r t z)) r t z) = ∫ (x : ℝ) in zg 0..zg NZ, II (-π) π fun t => II 0 (rg NB) fun r => r * (fun r t z => den u (cyl r t z)) r t x
  refine Eq.trans (sum_congr rfl fun j _=>?_) (sp zg NZ _ (by fun_prop))
  --> j : ℕ;  x✝ : j ∈ range NZ
  --> ⊢ (∑ j_1 ∈ range NB, II (zg j) (zg (j + 1)) fun z => II (-π) π fun t => II (rg j_1) (rg (j_1 + 1)) …) = II (zg j) (zg (j + 1)) fun x => …
  rw [←IIsum fun _=>by fun_prop];refine IIeq fun z=>?_
  --> z : ℝ
  --> ⊢ (∑ i ∈ range NB, II (-π) π fun t => II (rg i) (rg (i + 1)) …) = II (-π) π fun t => II 0 (rg NB) fun r => r * (fun r t z => den u (cyl r t z)) r t z
  rw [←IIsum fun _=>by fun_prop];refine IIeq fun t=>?_
  --> t : ℝ  ⊢ (∑ i ∈ range NB, …) = …
  rw [sp rg NB _ (by fun_prop),h.1.2.1]
def pen (m:ℕ) (x:ℕ→ℝ) := ∑ a∈range (nk m),(∑ i∈range NN,Au m a i*x i)^2/ed m a
lemma onebody (hu:Test u) (w:Wall u) : 0≤2*π*(∫ y,den u y)+pen 0 (fun n=>FC 0 (CA n u))+2*(pen 1 (fun n=>FC 1 (CA n u))+pen 1 fun n=>FS 1 (CA n u)) := by
  have c1:=pdc hu
  --> c1 : ∀ (v : Space), Continuous (pd v u)
  have c2 (n) : Continuous (CD n u) := by unfold CD A2 ut;/-> ⊢ Continuous fun t => Av (YA n) fun y => Av (XA n) fun x => (fun r z => r * (-sin t * pd (unit 0) u (cyl r t z) + cos t * pd (unit 1) u (cyl r t z))) x y -/ fun_prop
  have c3 (n):=CAc n (denc hu)
  --> c3 : ∀ (n : ℕ), Continuous (CA n (den u))
  have c4 (n):=CAc n hu.smooth.continuous
  --> c4 : ∀ (n : ℕ), Continuous (CA n u)
  have a := (IIle pipi.le (fun t _ _=>plane h hu w t) (by unfold quad;fun_prop)).trans (total3 h hu w)
  --> a : (II (-π) π fun t => (quad NN (AM 0) fun x => CA x u t) + ∑ n ∈ range NN, ang n * CD n u t ^ 2) ≤ ∫ (y : Space), den u y
  have H := angular NN (AM 0) ang (CA · u) (CD · u) (dCA hu) c2 (by simp [CA,cyl])
  --> H : HasSum (fun k => (quad NN (AM 0) fun n => FC (↑k) (CA n u)) + ↑k ^ 2 * ∑ n ∈ range NN, ang n * FC (↑k) (CA n u) ^ 2 + ((quad NN (AM 0) fun n => FS (↑k) (CA n u)) + ↑k ^ 2 * ∑ n ∈ range NN, ang n * FS (↑k) (CA n u) ^ 2)) (2 * π * II (-π) π fun t => (quad NN (AM 0) fun x => CA x u t) + ∑ n ∈ range NN, ang n * CD n u t ^ 2)
  let p := pen 1 (fun n=>FC 1 (CA n u))+pen 1 fun n=>FS 1 (CA n u)
  have b := (((H.add (hasSum_ite_eq (0:ℤ) (pen 0 fun n=>FC 0 (CA n u)))).add (hasSum_ite_eq (1:ℤ) p)).add (hasSum_ite_eq (-1:ℤ) p)).nonneg fun k=>by
    --> k : ℤ
    --> ⊢ 0 ≤ (((quad NN (AM 0) fun n => FC (↑k) (CA n u)) + ↑k ^ 2 * ∑ n ∈ range NN, ang n * FC (↑k) (CA n u) ^ 2 + ((quad NN (AM 0) fun n => FS (↑k) (CA n u)) + ↑k ^ 2 * ∑ n ∈ range NN, ang n * FS (↑k) (CA n u) ^ 2) + if k = 0 then pen 0 fun n => FC 0 (CA n u) else 0) + if k = 1 then p else 0) + if k = -1 then p else 0
    have s := add_nonneg (sector h 1 (by omega) fun n=>FC 1 (CA n u)) (sector h 1 (by omega) fun n=>FS 1 (CA n u))
    --> s : 0 ≤ (quad NN (AM 0) fun n => FC 1 (CA n u)) + ↑1 ^ 2 * ∑ i ∈ range NN, ang i * FC 1 (CA i u) ^ 2 + ∑ a ∈ range (nk 1), (∑ i ∈ range NN, Au 1 a i * FC 1 (CA i u)) ^ 2 / ed 1 a + ((quad NN (AM 0) fun n => FS 1 (CA n u)) + ↑1 ^ 2 * ∑ i ∈ range NN, ang i * FS 1 (CA i u) ^ 2 + ∑ a ∈ range (nk 1), (∑ i ∈ range NN, Au 1 a i * FS 1 (CA i u)) ^ 2 / ed 1 a)
    by_cases k0:k=0
    --> k0 : k = 0
    · have z (f) : FS 0 f=0 := by simp [FS,II]
      simpa [k0,z,pen,quad] using sector h 0 (by omega) fun n=>FC 0 (CA n u)
    --> k0 : ¬k = 0
    by_cases k1:k=1
    --> k1 : k = 1
    · simp [k1,p,pen] at s ⊢;/-> s : 0 ≤ … + … + … + (… + … + …)  ⊢ 0 ≤ (quad NN (AM 0) fun n => FC 1 (CA n u)) + ∑ x ∈ range NN, ang x * FC 1 (CA x u) ^ 2 + ((quad NN (AM 0) fun n => FS 1 (CA n u)) + ∑ x ∈ range NN, ang x * FS 1 (CA x u) ^ 2) + (∑ x ∈ range (nk 1), (∑ x_1 ∈ range NN, Au 1 x x_1 * FC 1 (CA x_1 u)) ^ 2 / ed 1 x + ∑ x ∈ range (nk 1), (∑ x_1 ∈ range NN, Au 1 x x_1 * FS 1 (CA x_1 u)) ^ 2 / ed 1 x) -/ linarith
    --> k1 : ¬k = 1
    by_cases k2:k=-1
    --> k2 : k = -1
    · have z (f) : FS (-1) f=-FS 1 f∧FC (-1) f=FC 1 f := by simp [FS,FC,II]
      simp [k2,p,pen,z,quad] at s ⊢;/-> s : 0 ≤ ∑ x ∈ range NN, ∑ x_1 ∈ range NN, FC 1 (CA x u) * AM 0 x x_1 * FC 1 (CA x_1 u) + … + … + (∑ x ∈ range NN, ∑ x_1 ∈ range NN, FS 1 (CA x u) * AM 0 x x_1 * FS 1 (CA x_1 u) + … + …)  ⊢ (long) -/ linarith
    --> k2 : ¬k = -1
    have q (x) : 0≤quad NN (AM 0) x+(k:ℝ)^2*∑ n∈range NN,ang n*x n^2 := by
      have s := sector h 2 (by omega) x
      --> s : 0 ≤ quad NN (AM 0) x + ↑2 ^ 2 * ∑ i ∈ range NN, ang i * x i ^ 2 + ∑ a ∈ range (nk 2), (∑ i ∈ range NN, Au 2 a i * x i) ^ 2 / ed 2 a
      rw [h.1.2.2.2.2.2.2.2,sum_range_zero,add_zero] at s
      --> s : 0 ≤ quad NN (AM 0) x + ↑2 ^ 2 * ∑ i ∈ range NN, ang i * x i ^ 2
      refine s.trans (add_le_add le_rfl (mul_le_mul_of_nonneg_right ?_ (sum_nonneg fun n k=>?_)))
      --> ⊢ ↑2 ^ 2 ≤ ↑k ^ 2
      · have : (4:ℤ)≤k^2 := by rcases (show k≤-2∨2≤k by omega) with l|l <;> nlinarith only [l]
        exact_mod_cast this
      --> k0 : ¬k✝ = 0;  k1 : ¬k✝ = 1;  k2 : ¬k✝ = -1;  n : ℕ;  k : n ∈ range NN  ⊢ 0 ≤ ang n * x n ^ 2
      · obtain ⟨-,-,-,_,_⟩:=h.2.2.2.2.2.2.1 n (mem_range.1 k);unfold ang;/-> left✝ : 0 < ms n;  right✝ : 0 < tm n  ⊢ 0 ≤ 0.499928 * ms n / tm n * x n ^ 2 -/ positivity
    simp only [k0,k1,k2,if_false,add_zero];/-> ⊢ 0 ≤ (quad NN (AM 0) fun n => FC (↑k) (CA n u)) + ↑k ^ 2 * ∑ n ∈ range NN, ang n * FC (↑k) (CA n u) ^ 2 + ((quad NN (AM 0) fun n => FS (↑k) (CA n u)) + ↑k ^ 2 * ∑ n ∈ range NN, ang n * FS (↑k) (CA n u) ^ 2) -/ exact add_nonneg (q _) (q _)
  --> b : 0 ≤ ((2 * π * II (-π) π fun t => (quad NN (AM 0) fun x => CA x u t) + ∑ n ∈ range NN, ang n * CD n u t ^ 2) + pen 0 fun n => FC 0 (CA n u)) + p + p
  simp only [p] at b
  --> b : 0 ≤ … + ((pen 1 fun n => FC 1 (CA n u)) + pen 1 fun n => FS 1 (CA n u)) + ((pen 1 fun n => FC 1 (CA n u)) + pen 1 fun n => FS 1 (CA n u))
  linarith [mul_le_mul_of_nonneg_left a pi_pos.le]
end
end

-- Module Fin
section
noncomputable section
open QM Finset Real Numerics
def CS (n:ℕ) : Set Space := {y|√(y 0^2+y 1^2)∈Set.Ioc (ra n) (rb n)∧y 2∈Set.Ioc (za n) (zb n)}
def cf (e:ℝ→ℝ) (n:ℕ) : Space→ℝ := (CS n).indicator fun y=>e (Complex.arg (y 0+y 1*Complex.I))
def GG (e:ℝ→ℝ) (m a:ℕ) (y:Space) := ∑ n∈range NN,Au m a n/ms n*cf e n y
lemma argc {r t:ℝ} (z) (h:0<r) (k:t∈Set.Ioo (-π) π) : Complex.arg (cyl r t z 0+cyl r t z 1*Complex.I)=t := by
  refine Eq.trans (congrArg _ ?_) (Complex.arg_mul_cos_add_sin_mul_I h ⟨k.1,k.2.le⟩)
  --> ⊢ ↑((cyl r t z).ofLp 0) + ↑((cyl r t z).ofLp 1) * Complex.I = ↑r * (Complex.cos ↑t + Complex.sin ↑t * Complex.I)
  simp [cyl];/-> ⊢ ↑r * Complex.cos ↑t + ↑r * Complex.sin ↑t * Complex.I = ↑r * (Complex.cos ↑t + Complex.sin ↑t * Complex.I) -/ ring
section
variable {e:ℝ→ℝ} (c:Continuous e) (b:∀ t,|e t|≤1)
include c b
lemma cfr (n) : Rapid (cf e n) := by
  refine ⟨(c.measurable.comp (Complex.measurable_arg.comp (by fun_prop))).indicator ((measurableSet_Ioc.preimage (f:=fun y:Space=>√(y 0^2+y 1^2)) (by fun_prop)).inter (measurableSet_Ioc.preimage (f:=fun y:Space=>y 2) (by fun_prop))),fun k=>⟨(1+√(rb n^2+(za n^2+zb n^2)))^k*1,fun y=>?_⟩⟩
  --> k : ℕ;  y : Space  ⊢ (1 + ‖y‖) ^ k * |cf e n y| ≤ (1 + √(rb n ^ 2 + (za n ^ 2 + zb n ^ 2))) ^ k * 1
  by_cases m:y∈CS n
  --> m : y ∈ CS n
  · rw [cf,Set.indicator_of_mem m];gcongr
    swap;/-> ⊢ |e (↑(y.ofLp 0) + ↑(y.ofLp 1) * Complex.I).arg| ≤ 1 -/ exact b _
    --> ⊢ ‖y‖ ≤ √(rb n ^ 2 + (za n ^ 2 + zb n ^ 2))
    apply le_sqrt_of_sq_le
    --> ⊢ ‖y‖ ^ 2 ≤ rb n ^ 2 + (za n ^ 2 + zb n ^ 2)
    simp only [EuclideanSpace.norm_sq_eq,Fin.sum_univ_three,norm_eq_abs,sq_abs]
    --> ⊢ y.ofLp 0 ^ 2 + y.ofLp 1 ^ 2 + y.ofLp 2 ^ 2 ≤ rb n ^ 2 + (za n ^ 2 + zb n ^ 2)
    refine add_le_add (sqrt_le_iff.1 m.1.2).2 ?_
    --> ⊢ y.ofLp 2 ^ 2 ≤ za n ^ 2 + zb n ^ 2
    rcases le_total 0 (y 2) with l|l <;> nlinarith [m.2.1,m.2.2]
  --> m : y ∉ CS n
  · rw [cf,Set.indicator_of_notMem m,abs_zero,mul_zero];/-> ⊢ 0 ≤ (1 + √(rb n ^ 2 + (za n ^ 2 + zb n ^ 2))) ^ k * 1 -/ positivity
lemma GGr (m a) : Rapid (GG e m a) := by have:=cfr c b;unfold GG;/-> this : ∀ (n : ℕ), Rapid (cf e n)  ⊢ Rapid fun y => ∑ n ∈ range NN, Au m a n / ms n * cf e n y -/ fun_prop
variable (h:Lo.Facts)
include h
lemma cfi {n} (k:n<NN) {u:Space→ℝ} (H:ℝ→ℝ→ℝ→ℝ) (I:Integrable fun y=>cf e n y*u y) (E:∀ r>0,∀ t∈Set.Ioo (-π) π,∀ z,u (cyl r t z)=H r t z) (d:Continuous fun p:ℝ×ℝ×ℝ=>H p.1 p.2.1 p.2.2) : ∫ y,cf e n y*u y=ms n*II (-π) π fun t=>e t*A2 (XA n) (YA n) fun r z=>H r t z := by
  simp only [cf,←Set.indicator_mul_left] at I ⊢
  --> I : Integrable (fun y => (CS n).indicator (fun j => e (↑(j.ofLp 0) + ↑(j.ofLp 1) * Complex.I).arg * u j) y) volume
  --> ⊢ ∫ (y : Space), (CS n).indicator (fun j => e (↑(j.ofLp 0) + ↑(j.ofLp 1) * Complex.I).arg * u j) y = …
  rw [cylI (B:=Set.Ioc (za n) (zb n)) (fun r t z=>e t*H r t z) I measurableSet_Ioc (rok h n).1 (rok h n).2.le (fun r hr t z=>by simp only [CS,Set.mem_setOf_eq,cyl_sq,sqrt_sq hr.le];rfl) (fun r hr t ht z=>by simp only [argc z hr ht,E r hr t ht]) (by fun_prop),←intervalIntegral.integral_of_le (zok h k).le]
  --> ⊢ (∫ (x : ℝ) in za n..zb n, I3 (ra n) (rb n) x fun r t z => e t * H r t z) = …
  refine (cellI h k _ (by fun_prop)).trans ?_
  --> ⊢ (II (-π) π fun t => ms n * A2 (XA n) (YA n) fun r z => e t * H r t z) = …
  simp only [A2,Avmul,IImul]
lemma GGu {u:Space→ℝ} (hu:Test u) (m a) : ∫ y,GG e m a y*u y=∑ n∈range NN,Au m a n*II (-π) π fun t=>e t*CA n u t := by
  have r:=cfr c b;have:=hu.smooth.continuous
  --> r : ∀ (n : ℕ), Rapid (cf e n);  this : Continuous u
  simp only [GG,sum_mul,mul_assoc]
  --> ⊢ ∫ (y : Space), ∑ x ∈ range NN, Au m a x / ms x * (cf e x y * u y) = …
  rw [integral_finsetSum _ fun _ _=>by fun_prop]
  --> ⊢ ∑ i ∈ range NN, ∫ (a_1 : Space), Au m a i / ms i * (cf e i a_1 * u a_1) = …
  refine sum_congr rfl fun n k=>?_
  --> n : ℕ;  k : n ∈ range NN
  --> ⊢ ∫ (a_1 : Space), Au m a n / ms n * (cf e n a_1 * u a_1) = Au m a n * II (-π) π fun t => e t * CA n u t
  have k:=mem_range.1 k;have:=(h.2.2.2.2.2.2.1 n k).2.2.2.1
  --> k : n < NN;  this : 0 < ms n
  rw [integral_const_mul,cfi c b h k (fun r t z=>u (cyl r t z)) (by fun_prop) (fun _ _ _ _ _=>rfl) (by fun_prop)]
  --> ⊢ Au m a n / ms n * (ms n * II (-π) π fun t => e t * A2 (XA n) (YA n) fun r z => u (cyl r t z)) = …
  unfold CA;/-> ⊢ … = Au m a n * II (-π) π fun t => e t * A2 (XA n) (YA n) fun r z => u (cyl r t z) -/ field_simp
lemma GGn (m a) : ∫ y,GG e m a y^2=II (-π) π (fun t=>e t^2)*∑ n∈range NN,Au m a n^2/ms n := by
  have r:=cfr c b
  --> r : ∀ (n : ℕ), Rapid (cf e n)
  let u (y:Space) := e (Complex.arg (y 0+y 1*Complex.I))
  have un {f:ℕ→ℝ} {N:ℕ} (h:∀ i<N,f i<f (i+1)) {i j x} (a:i<N) (b:j<N) (p:x∈Set.Ioc (f i) (f (i+1))) (q:x∈Set.Ioc (f j) (f (j+1))) : i=j := by
    rcases lt_trichotomy i j with l|l|l
    --> l : i < j
    · linarith [monoN h (show i+1≤j from l) b.le,p.2,q.1]
    --> l : i = j
    · exact l
    --> l : j < i
    · linarith [monoN h (show j+1≤ i from l) a.le,p.1,q.2]
  have s (n y) : cf e n y*u y=cf e n y*cf e n y := by by_cases k:y∈CS n <;> simp [cf,k,u]
  have I (n) : Integrable fun y=>cf e n y*u y := by simp only [s];/-> ⊢ Integrable (fun y => cf e n y * cf e n y) volume -/ fun_prop
  have E (y) : GG e m a y^2=∑ n∈range NN,(Au m a n/ms n)^2*(cf e n y*u y) := by
    rw [GG,sq,sum_mul_sum];refine sum_congr rfl fun n k=>?_
    --> n : ℕ;  k : n ∈ range NN
    --> ⊢ ∑ j ∈ range NN, Au m a n / ms n * cf e n y * (Au m a j / ms j * cf e j y) = …
    rw [sum_eq_single_of_mem n k,s];/-> ⊢ Au m a n / ms n * cf e n y * (Au m a n / ms n * cf e n y) = (Au m a n / ms n) ^ 2 * (cf e n y * cf e n y) -/ ring
    --> ⊢ ∀ b ∈ range NN, b ≠ n → Au m a n / ms n * cf e n y * (Au m a b / ms b * cf e b y) = 0
    intro j l ne
    --> j : ℕ;  l : j ∈ range NN;  ne : j ≠ n
    --> ⊢ Au m a n / ms n * cf e n y * (Au m a j / ms j * cf e j y) = 0
    by_cases p:y∈CS n
    swap;/-> p : y ∉ CS n -/ simp [cf,p]
    --> p : y ∈ CS n
    by_cases q:y∈CS j
    swap;/-> q : y ∉ CS j -/ simp [cf,q]
    --> q : y ∈ CS j
    have B:=nb0 h
    --> B : 0 < NB
    refine (ne ?_).elim
    --> ⊢ j = n
    rw [←Nat.mod_add_div j NB,un (fun i k=>(h.2.1 i k).2) (Nat.mod_lt j B) (Nat.mod_lt n B) q.1 p.1,un h.2.2.1 ((Nat.div_lt_iff_lt_mul B).2 (mem_range.1 l)) ((Nat.div_lt_iff_lt_mul B).2 (mem_range.1 k)) q.2 p.2,Nat.mod_add_div]
  simp only [E]
  --> ⊢ ∫ (y : Space), ∑ n ∈ range NN, (Au m a n / ms n) ^ 2 * (cf e n y * u y) = …
  rw [integral_finsetSum _ fun n _=>(I n).const_mul _,mul_sum]
  --> ⊢ ∑ i ∈ range NN, ∫ (a_1 : Space), (Au m a i / ms i) ^ 2 * (cf e i a_1 * u a_1) = ∑ i ∈ range NN, (II (-π) π fun t => e t ^ 2) * (Au m a i ^ 2 / ms i)
  refine sum_congr rfl fun n k=>?_
  --> n : ℕ;  k : n ∈ range NN
  --> ⊢ ∫ (a_1 : Space), (Au m a n / ms n) ^ 2 * (cf e n a_1 * u a_1) = (II (-π) π fun t => e t ^ 2) * (Au m a n ^ 2 / ms n)
  have k:=mem_range.1 k;have:=(h.2.2.2.2.2.2.1 n k).2.2.2.1
  --> k : n < NN;  this : 0 < ms n
  rw [integral_const_mul,cfi c b h k (fun r t z=>e t) (I n) (fun r hr t ht z=>congrArg e (argc z hr ht)) (by fun_prop)]
  --> ⊢ (Au m a n / ms n) ^ 2 * (ms n * II (-π) π fun t => e t * A2 (XA n) (YA n) fun r z => e t) = …
  simp only [A2,Avk,←sq];/-> ⊢ (Au m a n / ms n) ^ 2 * (ms n * II (-π) π fun t => e t ^ 2) = … -/ field_simp
lemma occ {ψ:Config 18→ℝ} (hψ:Test ψ) (P:Pauli 9 ψ) (n:∫ x,ψ x^2=1) (m:ℕ) (hm:m<3) : ∃ R:Fin 18→ℝ,∃ q:(Space→ℝ)→ℝ,(∀ i,(Slice.one i).Lifts ψ q (R i))∧(∀ u,Test u→q u=pen m fun n=>II (-π) π fun t=>e t*CA n u t)∧∑ i,R i≤2*II (-π) π (fun t=>e t^2)*trc m := by
  have r:=GGr c b m
  --> r : ∀ (a : ℕ), Rapid (GG e m a)
  have rp : Rapid ψ := by fun_prop
  refine ⟨fun i=>∑ a∈range (nk m),(Slice.one i).rdm ψ (GG e m a) (GG e m a)/ed m a,fun u=>∑ a∈range (nk m),((∫ y,GG e m a y*u y)*∫ y,GG e m a y*u y)/ed m a,fun i=>Slice.Lifts.sum _ fun a _=>((Slice.one i).lifts_overlaps rp (by fun_prop) (by fun_prop)).div_const _,fun u hu=>by simp only [GGu c b h hu,pen,sq],?_⟩
  --> ⊢ ∑ i, (fun i => ∑ a ∈ range (nk m), (Slice.one i).rdm ψ (GG e m a) (GG e m a) / ed m a) i ≤ …
  rw [sum_comm,trc,mul_sum];refine sum_le_sum fun a k=>?_
  --> a : ℕ;  k : a ∈ range (nk m)
  --> ⊢ ∑ x, (Slice.one x).rdm ψ (GG e m a) (GG e m a) / ed m a ≤ (2 * II (-π) π fun t => e t ^ 2) * ((∑ i ∈ range NN, Au m a i ^ 2 / ms i) / ed m a)
  rw [←sum_div,←mul_div_assoc]
  --> ⊢ (∑ i, (Slice.one i).rdm ψ (GG e m a) (GG e m a)) / ed m a ≤ ((2 * II (-π) π fun t => e t ^ 2) * ∑ i ∈ range NN, Au m a i ^ 2 / ms i) / ed m a
  refine div_le_div_of_nonneg_right ?_ ((h.2.2.2.2.2.2.2.1 m hm).1 a (mem_range.1 k)).le
  --> ⊢ ∑ i, … ≤ (2 * II (-π) π fun t => e t ^ 2) * ∑ i ∈ range NN, Au m a i ^ 2 / ms i
  have s (s) := neg_le_neg (spinRdm₁_le s P rp (r a))
  --> s : ∀ (s : ℕ), -((∫ (y : Space), GG e m a y ^ 2) * ∫ (x : Config 18), ψ x ^ 2) ≤ -spinRdm₁ 9 ψ s (GG e m a) (GG e m a)
  simp only [n,GGn c b h,spinRdm₁,←sum_neg_distrib] at s
  --> s : ∀ (s : ℕ), -(((II (-π) π fun t => e t ^ 2) * ∑ n ∈ range NN, Au m a n ^ 2 / ms n) * 1) ≤ ∑ x with spin 9 x = s, -rdm₁ ψ x (GG e m a) (GG e m a)
  have := add_spins (s 0) (s 1)
  --> this : -(((II (-π) π fun t => e t ^ 2) * ∑ n ∈ range NN, Au m a n ^ 2 / ms n) * 1) + -(((II (-π) π fun t => e t ^ 2) * ∑ n ∈ range NN, Au m a n ^ 2 / ms n) * 1) ≤ ∑ i, -rdm₁ ψ i (GG e m a) (GG e m a)
  simp at this ⊢;/-> this : ∑ x, rdm₁ ψ x (GG e m a) (GG e m a) ≤ (II (-π) π fun t => e t ^ 2) * ∑ n ∈ range NN, Au m a n ^ 2 / ms n + (II (-π) π fun t => e t ^ 2) * ∑ n ∈ range NN, Au m a n ^ 2 / ms n  ⊢ ∑ x, rdm₁ ψ x (GG e m a) (GG e m a) ≤ (2 * II (-π) π fun t => e t ^ 2) * ∑ i ∈ range NN, Au m a i ^ 2 / ms i -/ linarith
end
lemma lower (h:Lo.Facts) (ψ) (S:(Mol.confine region).IsState ψ) : LOW≤Mol.energy ψ := by
  obtain ⟨s1,s2,⟨P,W⟩,n⟩:=S
  --> s1 : ContDiff ℝ (↑⊤) ψ;  s2 : HasCompactSupport ψ;  n : ∫ (x : Fin 18 → Space), ψ x ^ 2 = 1
  --> P : Mol.Allowed ψ;  W : ∀ (x : Fin 18 → Space), ψ x ≠ 0 → ∀ (i : Fin 18), x i ∈ region
  have hψ:Test ψ := ⟨s1,s2⟩
  have rp : Rapid ψ := by fun_prop
  obtain ⟨A,qa,a1,a2,a3⟩ := occ (e:=fun _=>1) continuous_const (by simp) h hψ P n 0 (by omega)
  --> A : Fin 18 → ℝ;  qa : (Space → ℝ) → ℝ;  a1 : ∀ (i : Fin 18), (Slice.one i).Lifts ψ qa (A i)
  --> a2 : ∀ (u : Space → ℝ), Test u → qa u = pen 0 fun n => II (-π) π fun t => 1 * CA n u t
  --> a3 : ∑ i, A i ≤ (2 * II (-π) π fun t => 1 ^ 2) * trc 0
  obtain ⟨B,qb,b1,b2,b3⟩ := occ continuous_cos abs_cos_le_one h hψ P n 1 (by omega)
  --> B : Fin 18 → ℝ;  qb : (Space → ℝ) → ℝ;  b1 : ∀ (i : Fin 18), (Slice.one i).Lifts ψ qb (B i)
  --> b2 : ∀ (u : Space → ℝ), Test u → qb u = pen 1 fun n => II (-π) π fun t => cos t * CA n u t
  --> b3 : ∑ i, B i ≤ (2 * II (-π) π fun t => cos t ^ 2) * trc 1
  obtain ⟨C,qc,c1,c2,c3⟩ := occ continuous_sin abs_sin_le_one h hψ P n 1 (by omega)
  --> C : Fin 18 → ℝ;  qc : (Space → ℝ) → ℝ;  c1 : ∀ (i : Fin 18), (Slice.one i).Lifts ψ qc (C i)
  --> c2 : ∀ (u : Space → ℝ), Test u → qc u = pen 1 fun n => II (-π) π fun t => sin t * CA n u t
  --> c3 : ∑ i, C i ≤ (2 * II (-π) π fun t => sin t ^ 2) * trc 1
  simp [II] at a3 b3 c3
  --> a3 : ∑ i, A i ≤ 2 * (π + π) * trc 0;  b3 : ∑ i, B i ≤ 2 * π * trc 1;  c3 : ∑ i, C i ≤ 2 * π * trc 1
  have o (i) := ((((Slice.one i).lifts_sq rp).const_mul ef).const_mul (2*π)).le ((((((lifts_gradSq (w:=fun _=>1) hψ i (by fun_prop)).div_const 2).add ((Slice.one i).lifts_mean (v:=fun y=>UU y-vn y) rp (by fun_prop))).const_mul (2*π)).add (a1 i)).add (((b1 i).add (c1 i)).const_mul 2)) fun x=>by
    --> i : Fin 18;  x : Config 18
    --> ⊢ 2 * π * (ef * ∫ (y : Space), (fun y => ψ ((Slice.one i).put x y)) y ^ 2) ≤ (2 * π * ((∫ (y : Space), 1 * gradSq (fun y => ψ ((Slice.one i).put x y)) y) / 2 + ∫ (y : Space), (UU y - vn y) * (fun y => ψ ((Slice.one i).put x y)) y ^ 2) + qa fun y => ψ ((Slice.one i).put x y)) + 2 * ((qb fun y => ψ ((Slice.one i).put x y)) + qc fun y => ψ ((Slice.one i).put x y))
    have hu := (Slice.one i).test hψ x
    --> hu : Test fun y => ψ ((Slice.one i).put x y)
    have w : Wall fun y=>ψ ((Slice.one i).put x y) := fun y k=>by
      --> y : Space;  k : 2.2 ^ 2 ≤ y.ofLp 0 ^ 2 + y.ofLp 1 ^ 2  ⊢ (fun y => ψ ((Slice.one i).put x y)) y = 0
      by_contra z;have := W _ z i;simp [region] at this;/-> z : ¬(fun y => ψ ((Slice.one i).put x y)) y = 0;  this : y.ofLp 0 ^ 2 + y.ofLp 1 ^ 2 < 2.2 ^ 2  ⊢ False -/ linarith
    have key (u:Space→ℝ) (hu:Test u) (w:Wall u) : 2*π*(ef*∫ y,u y^2)≤2*π*((∫ y,1*gradSq u y)/2+∫ y,(UU y-vn y)*u y^2)+qa u+2*(qb u+qc u) := by
      have o := onebody h hu w
      --> o : 0 ≤ ((2 * π * ∫ (y : Space), den u y) + pen 0 fun n => FC 0 (CA n u)) + 2 * ((pen 1 fun n => FC 1 (CA n u)) + pen 1 fun n => FS 1 (CA n u))
      have d : (∫ y,den u y)+ef*∫ y,u y^2≤(∫ y,gradSq u y)/2+∫ y,(UU y-vn y)*u y^2 := by
        simp only [den,VV,vn,sub_mul,add_mul,mul_assoc]
        simp (disch:=fun_prop) only [integral_add,integral_sub,integral_const_mul]
        have c:=snh hu
        --> c : ∀ (p : ℝ), ∫ (y : WithLp 2 (Fin 3 → ℝ)), 1 / ‖y - !₂[0, 0, p]‖ * u y ^ 2 ≤ (∫ (y : Space), sn p y * u y ^ 2) + 4e-6 * ∫ (y : Space), gradSq u y
        --> ⊢ (long)
        linarith [c 0,c 2.57,c (-2.57),c 4.794,c (-4.794)]
      simp only [a2 u hu,b2 u hu,c2 u hu,FC,FS,zero_mul,cos_zero,one_mul] at o ⊢
      --> o : 0 ≤ ((2 * π * ∫ (y : Space), den u y) + pen 0 fun n => II (-π) π fun t => CA n u t) + 2 * ((pen 1 fun n => II (-π) π fun t => cos t * CA n u t) + pen 1 fun n => II (-π) π fun t => sin t * CA n u t)
      --> ⊢ … ≤ (2 * π * ((∫ (y : Space), gradSq u y) / 2 + …) + pen 0 fun n => II (-π) π fun t => CA n u t) + 2 * ((pen 1 fun n => II (-π) π fun t => cos t * CA n u t) + pen 1 fun n => II (-π) π fun t => sin t * CA n u t)
      linarith [mul_le_mul_of_nonneg_left d pi_pos.le]
    exact key _ hu w
  --> o : ∀ (i : Fin 18), 2 * π * (ef * ∫ (x : Config 18), ψ x ^ 2) ≤ 2 * π * ((∫ (x : Config 18), 1 * gradSqOf i ψ x) / 2 + ∫ (x : Config 18), (UU ((Slice.one i).get x) - vn ((Slice.one i).get x)) * ψ x ^ 2) + A i + 2 * (B i + C i)
  have O := sum_le_sum fun i (_:i∈univ)=>o i
  --> O : ∑ i, 2 * π * (ef * ∫ (x : Config 18), ψ x ^ 2) ≤ ∑ i, (2 * π * ((∫ (x : Config 18), 1 * gradSqOf i ψ x) / 2 + ∫ (x : Config 18), (UU ((Slice.one i).get x) - vn ((Slice.one i).get x)) * ψ x ^ 2) + A i + 2 * (B i + C i))
  have g (i) (x:Config 18) : (Slice.one i).get x=x i := rfl
  simp only [n,g,one_mul,sum_add_distrib,←mul_sum,sum_const,card_univ,Fintype.card_fin,nsmul_eq_mul,Nat.cast_ofNat] at O
  --> O : 2 * π * (ef * (18 * 1)) ≤ 2 * π * (∑ x, (∫ (x_1 : Config 18), gradSqOf x ψ x_1) / 2 + ∑ x, ∫ (x_1 : Config 18), (UU (x_1 x) - vn (x_1 x)) * ψ x_1 ^ 2) + ∑ x, A x + 2 * (∑ x, B x + ∑ x, C x)
  have I (i) : Integrable fun x=>(UU (x i)-vn (x i))*ψ x^2 := by unfold vn;/-> ⊢ Integrable (fun x => (UU (x i) - (5 * (1 / ‖x i - !₂[0, 0, -2.57]‖) + 6 * (1 / ‖x i - !₂[0, 0, 0]‖) + 5 * (1 / ‖x i - !₂[0, 0, 2.57]‖) + 1 / ‖x i - !₂[0, 0, -4.794]‖ + 1 / ‖x i - !₂[0, 0, 4.794]‖)) * ψ x ^ 2) volume -/ fun_prop
  have J := integrable_finsetSum univ fun i _=>I i
  --> J : Integrable (fun a => ∑ i, (UU (a i) - vn (a i)) * ψ a ^ 2) volume
  have w : Weight Mol.potential := Weight.molecule _ _
  have p : ∫ x,(∑ i,(UU (x i)-vn (x i))*ψ x^2+(ENN-DD/2)*ψ x^2)≤∫ x,Mol.potential x*ψ x^2 := by
    refine integral_mono_ae (J.add (by fun_prop)) (by fun_prop) ?_
    --> ⊢ (fun x => …) ≤ᵐ[volume] fun x => Mol.potential x * ψ x ^ 2
    filter_upwards [ae_distinct] with x hx
    --> x : Fin 18 → Space;  hx : ∀ (i j : Fin 18), i ≠ j → x i ≠ x j
    --> ⊢ ∑ i, (UU (x i) - vn (x i)) * ψ x ^ 2 + (ENN - DD / 2) * ψ x ^ 2 ≤ Mol.potential x * ψ x ^ 2
    rw [←sum_mul,←add_mul];gcongr
    --> ⊢ ∑ i, (UU (x i) - vn (x i)) + (ENN - DD / 2) ≤ Mol.potential x
    choose k k1 k2 using fun i=>UUex (x i)
    --> k : Fin 18 → ℕ;  k1 : ∀ (i : Fin 18), k i ∈ range (NN + 1)
    --> k2 : ∀ (i : Fin 18), UU (x i) = Uw (wd (k i)) (x i)
    have o := (onsager_clouds x (w:=fun i=>wd (k i)) (fun i=>h.2.2.2.2.1.1 _ (mem_range.1 (k1 i))) (range NQ) cq (fun a=>!₂[0,0,cp a]) (v:=cv) fun a k=>(h.2.2.2.1 a (mem_range.1 k)).2).trans (sum_le_sum fun i _=>sum_le_sum fun j l=>softCoulomb_le _ (norm_sub_pos_iff.2 (hx i j (mem_Iio.1 l).ne')))
    --> o : ∑ i, (∑ a ∈ range NQ, cq a * softCoulomb (1 / √(wd (k i) + cv a)) ‖x i - !₂[0, 0, cp a]‖ - 1 / √(2 * π * wd (k i))) - (∑ a ∈ range NQ, ∑ b ∈ range NQ, cq a * softCoulomb (1 / √(cv a + cv b)) ‖!₂[0, 0, cp a] - !₂[0, 0, cp b]‖ * cq b) / 2 ≤ ∑ i, ∑ i_1 < i, 1 / ‖x i - x i_1‖
    have d : DD=∑ a∈range NQ,∑ b∈range NQ,cq a*softCoulomb (1/√(cv a+cv b)) ‖(!₂[0,0,cp a]:Space)-!₂[0,0,cp b]‖*cq b := by simp [DD,sof,softCoulomb_eq_boys,nsq]
    rw [molp,enn,sum_sub_distrib,d,ENN]
    --> ⊢ ∑ x_1, UU (x x_1) - ∑ x_1, vn (x x_1) + (60 / 2.57 + 25 / 5.14 + 10 / 2.224 + 12 / 4.794 + 10 / 7.364 + 1 / 9.588 - (∑ a ∈ range NQ, ∑ b ∈ range NQ, cq a * softCoulomb (1 / √(cv a + cv b)) ‖!₂[0, 0, cp a] - !₂[0, 0, cp b]‖ * cq b) / 2) ≤ ∑ i, ∑ j < i, 1 / ‖x i - x j‖ - ∑ i, vn (x i) + (60 / 2.57 + 25 / 5.14 + 10 / 2.224 + 12 / 4.794 + 10 / 7.364 + 1 / 9.588)
    simp only [k2,Uw];/-> ⊢ ∑ x_1, (∑ a ∈ range NQ, cq a * softCoulomb (1 / √(wd (k x_1) + cv a)) ‖x x_1 - !₂[0, 0, cp a]‖ - 1 / √(2 * π * wd (k x_1))) - ∑ x_1, vn (x x_1) + … ≤ ∑ i, ∑ j < i, 1 / ‖x i - x j‖ - ∑ x_1, vn (x x_1) + … -/ linarith
  rw [integral_add J (by fun_prop),integral_finsetSum _ fun i _=>I i,integral_const_mul,n] at p
  --> p : (∑ i, ∫ (a : Fin 18 → Space), (UU (a i) - vn (a i)) * ψ a ^ 2) + (ENN - DD / 2) * 1 ≤ …
  rw [mole hψ.trial,LOW]
  --> ⊢ 18 * ef - 2 * (trc 0 + 2 * trc 1) - DD / 2 + ENN ≤ ∑ i, (∫ (x : Config 18), gradSqOf i ψ x) / 2 + ∫ (x : Fin 18 → Space), Mol.potential x * ψ x ^ 2
  refine le_of_mul_le_mul_left ?_ pi_pos
  --> ⊢ π * (… + ENN) ≤ π * (… + …)
  linarith [mul_le_mul_of_nonneg_left p pi_pos.le]
end
end

-- Module Up
def Up.Facts : Prop :=
  (∀ «i» : ℕ, «i» < (Numerics.«gn») → (((0 : ℝ) < (Numerics.«ga» «i»)) ∧ ((Numerics.«gt» «i») < (3 : ℕ)))) ∧
  (∀ «i» : ℕ, «i» < (9 : ℕ) → ((0 : ℝ) < (Numerics.«gW» «i» «i»))) ∧
  True
section
noncomputable section
open QM Real Finset Numerics Filter Topology
def bs (p:ℕ) := ago (ga p) (gz p) (gt p)
lemma tailint {s:ℝ} (hs:0<s) (u v:ℝ) : ∫ r in Set.Ici √4.73,r*(u+v*r^2)*exp (-s*r^2)=exp (-s*4.73)/(2*s)*(u+v*(4.73+1/s)) := by
  rw [integral_Ici_eq_integral_Ioi,integral_Ioi_of_hasDerivAt_of_tendsto' (f:=fun r=>-(exp (-s*r^2)/(2*s)*(u+v*(r^2+1/s)))) (m:=0)]
  --> ⊢ 0 - -(rexp (-s * √4.73 ^ 2) / (2 * s) * (u + v * (√4.73 ^ 2 + 1 / s))) = …
  · rw [sq_sqrt (by norm_num)];/-> ⊢ 0 - -(rexp (-s * 4.73) / (2 * s) * (u + v * (4.73 + 1 / s))) = … -/ ring
  --> ⊢ ∀ x ∈ Set.Ici √4.73, HasDerivAt (fun r => -(rexp (-s * r ^ 2) / (2 * s) * (u + v * (r ^ 2 + 1 / s)))) (x * (u + v * x ^ 2) * rexp (-s * x ^ 2)) x
  · intro x _
    --> x : ℝ;  a✝ : x ∈ Set.Ici √4.73
    exact ((((hasDerivAt_pow 2 x).const_mul (-s)).exp.div_const _).fun_mul ((((hasDerivAt_pow 2 x).add_const _).const_mul v).const_add u)).fun_neg.congr_deriv (by norm_num;field_simp;/-> ⊢ x * (-v + (s * u + v * (s * x ^ 2 + 1))) = s * x * (u + x ^ 2 * v) -/ ring)
  --> ⊢ IntegrableOn (fun t => t * (u + v * t ^ 2) * rexp (-s * t ^ 2)) (Set.Ioi √4.73) volume
  · refine (((integrable_mul_exp_neg_mul_sq hs).const_mul u).add ((integrable_rpow_mul_exp_neg_mul_sq hs (s:=3) (by norm_num)).const_mul v)).integrableOn.congr_fun (fun x _=>?_) measurableSet_Ioi
    --> x : ℝ;  x✝ : x ∈ Set.Ioi √4.73
    --> ⊢ ((fun x => u * (x * rexp (-s * x ^ 2))) + fun x => v * (x ^ 3 * rexp (-s * x ^ 2))) x = x * (u + v * x ^ 2) * rexp (-s * x ^ 2)
    simp;/-> ⊢ u * (x * rexp (-(s * x ^ 2))) + v * (x ^ 3 * rexp (-(s * x ^ 2))) = x * (u + v * x ^ 2) * rexp (-(s * x ^ 2)) -/ ring
  --> ⊢ Tendsto (fun r => -(rexp (-s * r ^ 2) / (2 * s) * (u + v * (r ^ 2 + 1 / s)))) atTop (𝓝 0)
  · have t (k) := (tendsto_rpow_mul_exp_neg_mul_atTop_nhds_zero k s hs).comp (tendsto_pow_atTop (α:=ℝ) two_ne_zero)
    --> t : ∀ (k : ℝ), Tendsto ((fun x => x ^ k * rexp (-s * x)) ∘ fun x => x ^ 2) atTop (𝓝 0)
    have := ((t 0).const_mul (-(u+v/s)/(2*s))).add ((t 1).const_mul (-v/(2*s)))
    --> this : Tendsto (fun x => -(u + v / s) / (2 * s) * ((fun x => x ^ 0 * rexp (-s * x)) ∘ fun x => x ^ 2) x + -v / (2 * s) * ((fun x => x ^ 1 * rexp (-s * x)) ∘ fun x => x ^ 2) x) atTop (𝓝 (-(u + v / s) / (2 * s) * 0 + -v / (2 * s) * 0))
    simp only [mul_zero,add_zero] at this
    --> this : Tendsto … atTop (𝓝 0)
    exact this.congr fun x=>by simp;/-> x : ℝ  ⊢ (-(v / s) + -u) / (2 * s) * rexp (-(s * x ^ 2)) + -v / (2 * s) * (x ^ 2 * rexp (-(s * x ^ 2))) = -(rexp (-(s * x ^ 2)) / (2 * s) * (u + v * (x ^ 2 + s⁻¹))) -/ ring
def an (i:ℕ) (t:ℝ) := cos t^tl i 0*sin t^tl i 1
lemma anint {i j} (hi:i<3) (hj:j<3) : ∫ t in Set.Ioo (-π) π,an i t*an j t=π*(2*ts i j+td i j) := by
  rw [←integral_Ioc_eq_integral_Ioo,←intervalIntegral.integral_of_le (by linarith [pi_pos])]
  --> ⊢ ∫ (x : ℝ) in -π..π, an i x * an j x = π * (2 * ↑(ts i j) + ↑(td i j))
  have e (t) : cos t*sin t=sin t*cos t := mul_comm _ _
  interval_cases i <;> interval_cases j <;> simp [an,tl,ts,td,←sq,e,integral_sin_mul_cos₁] <;> ring
lemma twsum {ι:Type} (s:Finset ι) (k:ι→ℕ) (f:ι→ι→ℝ) (h:∀ a b,f a b=f b a) : ∑ a∈s,∑ b∈s,tw (k a) (k b)*f a b=∑ a∈s,∑ b∈s,f a b := by
  have e (a b) : tw (k a) (k b)*f a b+tw (k b) (k a)*f b a=2*f a b := by
    rw [h b a];unfold tw;split_ifs <;> first | omega | (push_cast;ring)
  have := sum_congr (rfl:s=s) fun a _=>sum_congr (rfl:s=s) fun b _=>e a b
  simp only [sum_add_distrib,←mul_sum] at this
  linarith [sum_comm (s:=s) (t:=s) (f:=fun a b=>tw (k a) (k b)*f a b)]
lemma sym8 (S:Finset ℕ) (P:ℕ→ℕ→ℝ) (g:ℕ→ℕ→ℕ→ℕ→ℝ) (hP:∀ p q,P p q=P q p) (h1:∀ p q r s,g p q r s=g p q s r) (h2:∀ p q r s,g p q r s=g r s p q) :
  ∑ p∈S,∑ q∈S,∑ r∈S,∑ s∈S,tw (p*1000+q) (r*1000+s)*(tw p q*(tw r s*((4*P p q*P r s-P p s*P q r-P p r*P q s)*g p q r s)))=∑ p∈S,∑ q∈S,∑ r∈S,∑ s∈S,((P p q+P p q)*(P r s+P r s)-P p s*P q r-P p s*P q r)*g p q r s := by
  let F p q r s := (4*P p q*P r s-P p s*P q r-P p r*P q s)*g p q r s
  have a := twsum (S×ˢS) (fun a=>a.1*1000+a.2) (fun a b=>tw a.1 a.2*(tw b.1 b.2*F a.1 a.2 b.1 b.2)) (by
    --> ⊢ ∀ (a b : ℕ × ℕ), ↑(tw a.1 a.2) * (↑(tw b.1 b.2) * F a.1 a.2 b.1 b.2) = ↑(tw b.1 b.2) * (↑(tw a.1 a.2) * F b.1 b.2 a.1 a.2)
    rintro ⟨p,q⟩ ⟨r,s⟩;simp only [F];rw [h2 r,hP r q,hP s p,hP r p,hP s q];/-> p q r s : ℕ  ⊢ ↑(tw p q) * (↑(tw r s) * ((4 * P p q * P r s - P p s * P q r - P p r * P q s) * g p q r s)) = ↑(tw r s) * (↑(tw p q) * ((4 * P r s * P p q - P q r * P p s - P p r * P q s) * g p q r s)) -/ ring)
  --> a : ∑ a ∈ S ×ˢ S, ∑ b ∈ S ×ˢ S, ↑(tw (a.1 * 1000 + a.2) (b.1 * 1000 + b.2)) * (↑(tw a.1 a.2) * (↑(tw b.1 b.2) * F a.1 a.2 b.1 b.2)) = ∑ a ∈ S ×ˢ S, ∑ b ∈ S ×ˢ S, ↑(tw a.1 a.2) * (↑(tw b.1 b.2) * F a.1 a.2 b.1 b.2)
  simp only [sum_product] at a
  --> a : ∑ x ∈ S, ∑ x_1 ∈ S, ∑ x_2 ∈ S, ∑ x_3 ∈ S, ↑(tw (x * 1000 + x_1) (x_2 * 1000 + x_3)) * (↑(tw x x_1) * (↑(tw x_2 x_3) * F x x_1 x_2 x_3)) = ∑ x ∈ S, ∑ x_1 ∈ S, ∑ x_2 ∈ S, ∑ x_3 ∈ S, ↑(tw x x_1) * (↑(tw x_2 x_3) * F x x_1 x_2 x_3)
  refine a.trans ?_
  --> ⊢ ∑ x ∈ S, ∑ x_1 ∈ S, ∑ x_2 ∈ S, ∑ x_3 ∈ S, ↑(tw x x_1) * (↑(tw x_2 x_3) * F x x_1 x_2 x_3) = …
  have b (p q) := twsum S (fun x=>x) (F p q) (by intro r s;simp only [F];rw [h1,hP r s];/-> p q r s : ℕ  ⊢ (4 * P p q * P s r - P p s * P q r - P p r * P q s) * g p q s r = (4 * P p q * P s r - P p r * P q s - P p s * P q r) * g p q s r -/ ring)
  --> b : ∀ (p q : ℕ), ∑ a ∈ S, ∑ b ∈ S, ↑(tw a b) * F p q a b = ∑ a ∈ S, ∑ b ∈ S, F p q a b
  simp only [←mul_sum,b]
  --> ⊢ ∑ x ∈ S, ∑ x_1 ∈ S, ↑(tw x x_1) * ∑ a ∈ S, ∑ b ∈ S, F x x_1 a b = …
  rw [twsum S (fun x=>x)]
  --> ⊢ ∑ a ∈ S, ∑ b ∈ S, ∑ a_1 ∈ S, ∑ b_1 ∈ S, F a b a_1 b_1 = …
  · refine sum_congr rfl fun p _=>sum_congr rfl fun q _=>?_
    --> p : ℕ;  x✝¹ : p ∈ S;  q : ℕ;  x✝ : q ∈ S  ⊢ ∑ a ∈ S, ∑ b ∈ S, F p q a b = …
    simp only [F,sub_mul,sum_sub_distrib]
    --> ⊢ ∑ x ∈ S, ∑ x_1 ∈ S, 4 * P p q * P x x_1 * g p q x x_1 - ∑ x ∈ S, ∑ x_1 ∈ S, P p x_1 * P q x * g p q x x_1 - ∑ x ∈ S, ∑ x_1 ∈ S, P p x * P q x_1 * g p q x x_1 = ∑ x ∈ S, ∑ x_1 ∈ S, (P p q + P p q) * (P x x_1 + P x x_1) * g p q x x_1 - ∑ x ∈ S, ∑ x_1 ∈ S, P p x_1 * P q x * g p q x x_1 - ∑ x ∈ S, ∑ x_1 ∈ S, P p x_1 * P q x * g p q x x_1
    congr 1
    --> ⊢ ∑ x ∈ S, ∑ x_1 ∈ S, 4 * P p q * P x x_1 * g p q x x_1 - ∑ x ∈ S, ∑ x_1 ∈ S, P p x_1 * P q x * g p q x x_1 = ∑ x ∈ S, ∑ x_1 ∈ S, (P p q + P p q) * (P x x_1 + P x x_1) * g p q x x_1 - ∑ x ∈ S, ∑ x_1 ∈ S, P p x_1 * P q x * g p q x x_1
    · congr 1;/-> ⊢ ∑ x ∈ S, ∑ x_1 ∈ S, 4 * P p q * P x x_1 * g p q x x_1 = ∑ x ∈ S, ∑ x_1 ∈ S, (P p q + P p q) * (P x x_1 + P x x_1) * g p q x x_1 -/ exact sum_congr rfl fun p _=>sum_congr rfl fun q _=>by ring
    --> ⊢ ∑ x ∈ S, ∑ x_1 ∈ S, P p x * P q x_1 * g p q x x_1 = ∑ x ∈ S, ∑ x_1 ∈ S, P p x_1 * P q x * g p q x x_1
    · rw [sum_comm];/-> ⊢ ∑ y ∈ S, ∑ x ∈ S, P p x * P q y * g p q x y = ∑ x ∈ S, ∑ x_1 ∈ S, P p x_1 * P q x * g p q x x_1 -/ exact sum_congr rfl fun p _=>sum_congr rfl fun q _=>by rw [h1]
  --> ⊢ ∀ (a b : ℕ), ∑ a_1 ∈ S, ∑ b_1 ∈ S, F a b a_1 b_1 = ∑ a_1 ∈ S, ∑ b_1 ∈ S, F b a a_1 b_1
  · intro p q
    --> p q : ℕ  ⊢ ∑ a ∈ S, ∑ b ∈ S, F p q a b = ∑ a ∈ S, ∑ b ∈ S, F q p a b
    refine sum_congr rfl fun r _=>sum_congr rfl fun s _=>?_
    --> r : ℕ;  x✝¹ : r ∈ S;  s : ℕ;  x✝ : s ∈ S  ⊢ F p q r s = F q p r s
    simp only [F];rw [h2,h1,h2,hP p q];/-> ⊢ (4 * P q p * P r s - P p s * P q r - P p r * P q s) * g q p r s = (4 * P q p * P r s - P q s * P p r - P q r * P p s) * g q p r s -/ ring
section
variable {p q:ℕ} (hp:0<ga p∧gt p<3) (hq:0<ga q∧gt q<3)
include hp
lemma bst : Trial (bs p) := by have:=hp.1;unfold bs ago;/-> this : 0 < ga p  ⊢ Trial (gto (ga p) !₂[0, 0, gz p] (tl (gt p))) -/ fun_prop (disch:=assumption)
include hq
lemma bsO : ∫ y,outf y*(bs p y*bs q y)=gO p q := by
  have t1:=bst hp;have t2:=bst hq
  --> t1 : Trial (bs p);  t2 : Trial (bs q)
  have s := add_pos hp.1 hq.1
  --> s : 0 < ga p + ga q
  have e (y) : outf y*(bs p y*bs q y)=Out.indicator (fun y=>bs p y*bs q y) y := by by_cases h:y∈Out <;> simp [outf,h]
  simp only [e]
  --> ⊢ ∫ (y : Space), Out.indicator (fun y => bs p y * bs q y) y = gO p q
  rw [cyl_set (A:=Set.Ici √4.73) (B:=Set.univ) (Integrable.indicator (by fun_prop) outm) measurableSet_Ici .univ (fun r h=>lt_of_lt_of_le (show (0:ℝ)<√4.73 by positivity) h) (by intro r hr t z;/-> r : ℝ;  hr : r > 0;  t z : ℝ  ⊢ cyl r t z ∈ Out ↔ r ∈ Set.Ici √4.73 ∧ z ∈ Set.univ -/ simp [Out,cyl_sq,sqrt_le_left hr.le])]
  --> ⊢ ∫ (z : ℝ) in Set.univ, ∫ (p_1 : ℝ × ℝ) in Set.Ici √4.73 ×ˢ Set.Ioo (-π) π, p_1.1 * (bs p (cyl p_1.1 p_1.2 z) * bs q (cyl p_1.1 p_1.2 z)) = gO p q
  have e (r t z) : r*(bs p (cyl r t z)*bs q (cyl r t z))=(exp (-ga p*(z-gz p)^2)*exp (-ga q*(z-gz q)^2))*((r*r^(tl (gt p) 0+tl (gt p) 1+tl (gt q) 0+tl (gt q) 1)*exp (-(ga p+ga q)*r^2))*(an (gt p) t*an (gt q) t)) := by
    have z (i) : tl i 2=0 := rfl
    --> ⊢ r * (bs p (cyl r t z✝) * bs q (cyl r t z✝)) = rexp (-ga p * (z✝ - gz p) ^ 2) * rexp (-ga q * (z✝ - gz q) ^ 2) * …
    simp only [bs,ago,gto,cyl_n,Fin.prod_univ_three,z,an,neg_add,add_mul,mul_add,exp_add]
    simp only [cyl,Matrix.cons_val_zero,Matrix.cons_val_one];ring
  simp only [e,integral_const_mul,integral_mul_const,gO,Measure.restrict_univ]
  --> ⊢ (∫ (a : ℝ), rexp (-ga p * (a - gz p) ^ 2) * rexp (-ga q * (a - gz q) ^ 2)) * ∫ (a : ℝ × ℝ) in Set.Ici √4.73 ×ˢ Set.Ioo (-π) π, a.1 * a.1 ^ (tl (gt p) 0 + tl (gt p) 1 + tl (gt q) 0 + tl (gt q) 1) * rexp (-(ga p + ga q) * a.1 ^ 2) * (an (gt p) a.2 * an (gt q) a.2) = ov p q 2 * (rexp (-(ga p + ga q) * 4.73) / (2 * (ga p + ga q)) * π * (2 * ↑(ts (gt p) (gt q)) + ↑(td (gt p) (gt q)) * (4.73 + 1 / (ga p + ga q))))
  congr 1
  --> ⊢ ∫ (a : ℝ), rexp (-ga p * (a - gz p) ^ 2) * rexp (-ga q * (a - gz q) ^ 2) = ov p q 2
  · have e (z) : exp (-ga p*(z-gz p)^2)*exp (-ga q*(z-gz q)^2)=exp (-(ga p*ga q/(ga p+ga q))*(gz p-gz q)^2)*exp (-(ga p+ga q)*(z-(ga p*gz p+ga q*gz q)/(ga p+ga q))^2) := by
      simp only [←exp_add];congr 1;field_simp;/-> ⊢ (-(ga p * (z - gz p) ^ 2) + -(ga q * (z - gz q) ^ 2)) * (ga p + ga q) = -(ga p * ga q * (gz p - gz q) ^ 2) + -(z * (ga p + ga q) - (ga p * gz p + ga q * gz q)) ^ 2 -/ ring
    simp only [e,integral_const_mul]
    --> ⊢ rexp (-(ga p * ga q / (ga p + ga q)) * (gz p - gz q) ^ 2) * ∫ (a : ℝ), rexp (-(ga p + ga q) * (a - (ga p * gz p + ga q * gz q) / (ga p + ga q)) ^ 2) = ov p q 2
    rw [integral_sub_right_eq_self (fun z=>exp (-(ga p+ga q)*z^2)),integral_gaussian]
    --> ⊢ rexp (-(ga p * ga q / (ga p + ga q)) * (gz p - gz q) ^ 2) * √(π / (ga p + ga q)) = ov p q 2
    simp [ov,gx,gl,qm_overlap,qm_product,qm_expansion]
  --> ⊢ ∫ (a : ℝ × ℝ) in Set.Ici √4.73 ×ˢ Set.Ioo (-π) π, a.1 * a.1 ^ (tl (gt p) 0 + tl (gt p) 1 + tl (gt q) 0 + tl (gt q) 1) * rexp (-(ga p + ga q) * a.1 ^ 2) * (an (gt p) a.2 * an (gt q) a.2) = rexp (-(ga p + ga q) * 4.73) / (2 * (ga p + ga q)) * π * (2 * ↑(ts (gt p) (gt q)) + ↑(td (gt p) (gt q)) * (4.73 + 1 / (ga p + ga q)))
  · refine (setIntegral_prod_mul (fun r:ℝ=>r*r^_*exp (-(ga p+ga q)*r^2)) (fun t=>an (gt p) t*an (gt q) t) _ _).trans ?_
    --> ⊢ (∫ (x : ℝ) in Set.Ici √4.73, x * x ^ … * rexp (-(ga p + ga q) * x ^ 2) ∂volume) * ∫ (y : ℝ) in Set.Ioo (-π) π, an (gt p) y * an (gt q) y ∂volume = …
    rw [anint hp.2 hq.2,mul_right_comm _ π,←tailint s,←integral_mul_const,←integral_mul_const]
    --> ⊢ ∫ (a : ℝ) in Set.Ici √4.73, a * a ^ … * rexp (-(ga p + ga q) * a ^ 2) * (π * (2 * ↑(ts (gt p) (gt q)) + ↑(td (gt p) (gt q)))) ∂volume = ∫ (a : ℝ) in Set.Ici √4.73, a * (2 * ↑(ts (gt p) (gt q)) + ↑(td (gt p) (gt q)) * a ^ 2) * rexp (-(ga p + ga q) * a ^ 2) * π
    congr 1;ext r
    --> r : ℝ
    --> ⊢ r * r ^ … * rexp (-(ga p + ga q) * r ^ 2) * … = r * (2 * ↑(ts (gt p) (gt q)) + ↑(td (gt p) (gt q)) * r ^ 2) * rexp (-(ga p + ga q) * r ^ 2) * π
    have a:=hp.2;have b:=hq.2
    --> a : gt p < 3;  b : gt q < 3
    generalize gt p=i at a ⊢
    --> i : ℕ;  a : i < 3
    --> ⊢ r * r ^ (tl i 0 + tl i 1 + tl (gt q) 0 + tl (gt q) 1) * rexp (-(ga p + ga q) * r ^ 2) * (π * (2 * ↑(ts i (gt q)) + ↑(td i (gt q)))) = r * (2 * ↑(ts i (gt q)) + ↑(td i (gt q)) * r ^ 2) * rexp (-(ga p + ga q) * r ^ 2) * π
    generalize gt q=j at b ⊢
    --> j : ℕ;  b : j < 3
    --> ⊢ r * r ^ (tl i 0 + tl i 1 + tl j 0 + tl j 1) * rexp (-(ga p + ga q) * r ^ 2) * (π * (2 * ↑(ts i j) + ↑(td i j))) = r * (2 * ↑(ts i j) + ↑(td i j) * r ^ 2) * rexp (-(ga p + ga q) * r ^ 2) * π
    interval_cases i <;> interval_cases j <;> simp [tl,ts,td] <;> ring
lemma bsH : form₁ (fun y=>-vn y) (bs p) (bs q)=gH p q := by
  have t1:=bst hp;have t2:=bst hq
  --> t1 : Trial (bs p);  t2 : Trial (bs q)
  have s := add_pos hp.1 hq.1
  --> s : 0 < ga p + ga q
  have a (c:ℝ) : ∫ x,1/‖x-!₂[0,0,c]‖*(bs p x*bs q x)=att p q c := by
    unfold bs ago;rw [gto_coulomb s];simp only [hermiteCoulomb_eq];rfl
  have b (k:Fin 3) : ∫ x,pd (unit k) (bs p) x*pd (unit k) (bs q) x=∏ j:Fin 3,if j=k then slp p q j else ov p q j := by
    unfold bs ago;rw [gto_slopes s];simp only [Fin.prod_univ_three];rfl
  rw [form₁_eq (by fun_prop) t1 t2]
  --> ⊢ ∑ k, (∫ (x : Space), pd (unit k) (bs p) x * pd (unit k) (bs q) x) / 2 + ∫ (x : Space), -vn x * (bs p x * bs q x) = gH p q
  simp only [vn,neg_mul,add_mul,mul_assoc,integral_neg]
  --> ⊢ … + -∫ (a : Space), 5 * (1 / ‖a - !₂[0, 0, -2.57]‖ * (bs p a * bs q a)) + 6 * (1 / ‖a - !₂[0, 0, 0]‖ * (bs p a * bs q a)) + 5 * (1 / ‖a - !₂[0, 0, 2.57]‖ * (bs p a * bs q a)) + 1 / ‖a - !₂[0, 0, -4.794]‖ * (bs p a * bs q a) + 1 / ‖a - !₂[0, 0, 4.794]‖ * (bs p a * bs q a) = gH p q
  simp (disch:=fun_prop) only [integral_add,integral_const_mul,a,b]
  --> ⊢ ∑ x, (∏ j, if j = x then slp p q ↑j else ov p q ↑j) / 2 + -(5 * att p q (-2.57) + 6 * att p q 0 + 5 * att p q 2.57 + att p q (-4.794) + att p q 4.794) = gH p q
  simp [Fin.sum_univ_three,Fin.prod_univ_three,gH];norm_num;ring
end
def E2 := ∑ p∈range gn,∑ q∈range gn,∑ r∈range gn,∑ s∈range gn,gX p q r s
def UPP := EN+E1+E2/2+4820*EO
lemma boys1 (n:ℕ) {x:ℝ} (h:0 ≤ x) : |boys n x| ≤ 1 := by
  have := intervalIntegral.norm_integral_le_of_norm_le_const (a:=0) (b:=1) (C:=1) (f:=fun t:ℝ=>t^(2*n)*exp (-x*t^2)) (fun t k=>by
    rw [Set.uIoc_of_le zero_le_one] at k
    have:=k.1
    rw [norm_of_nonneg (by positivity)]
    exact mul_le_one₀ (pow_le_one₀ k.1.le k.2) (exp_pos _).le (exp_le_one_iff.2 (by nlinarith [mul_nonneg h (sq_nonneg t)])))
  simpa [boys] using this
lemma scr (w K L p q d:ℝ) (i j k l:ℕ) (hp:0<p) (hq:0<q) : w*(2*π^2*√(π/(p+q))/(p*q)*(K*L*epol p q (p*q/(p+q)) i j k l (boys 0 (p*q/(p+q)*d^2)) (boys 1 (p*q/(p+q)*d^2)) (boys 2 (p*q/(p+q)*d^2)))) ≤ |w*K*L| *ebd p q i j k l := by
  have b (n) := boys1 n (x:=p*q/(p+q)*d^2) (by positivity)
  --> b : ∀ (n : ℕ), |boys n (p * q / (p + q) * d ^ 2)| ≤ 1
  simp only [ebd]
  --> ⊢ … ≤ |w * K * L| * (|2 * π ^ 2 * √(π / (p + q)) / (p * q)| * (|epol p q (p * q / (p + q)) i j k l 1 0 0| + |epol p q (p * q / (p + q)) i j k l 0 1 0| + |epol p q (p * q / (p + q)) i j k l 0 0 1|))
  generalize 2*π^2*√(π/(p+q))/(p*q)=c
  --> c : ℝ  ⊢ w * (c * …) ≤ |w * K * L| * (|c| * …)
  generalize p*q/(p+q)=m at *
  --> m : ℝ;  b : ∀ (n : ℕ), |boys n (m * d ^ 2)| ≤ 1
  --> ⊢ w * (c * (K * L * epol p q m i j k l (boys 0 (m * d ^ 2)) (boys 1 (m * d ^ 2)) (boys 2 (m * d ^ 2)))) ≤ |w * K * L| * (|c| * (|epol p q m i j k l 1 0 0| + |epol p q m i j k l 0 1 0| + |epol p q m i j k l 0 0 1|))
  have e (f g h) : epol p q m i j k l f g h=f*epol p q m i j k l 1 0 0+g*epol p q m i j k l 0 1 0+h*epol p q m i j k l 0 0 1 := by unfold epol;ring
  have r (z) : w*(c*(K*L*z))=(w*K*L)*(c*z) := by ring
  refine (le_abs_self _).trans ?_
  --> ⊢ |w * (c * (K * L * epol p q m i j k l (boys 0 (m * d ^ 2)) (boys 1 (m * d ^ 2)) (boys 2 (m * d ^ 2))))| ≤ |w * K * L| * (|c| * (|epol p q m i j k l 1 0 0| + |epol p q m i j k l 0 1 0| + |epol p q m i j k l 0 0 1|))
  rw [r,abs_mul,abs_mul c,e]
  --> ⊢ |w * K * L| * (|c| * |boys 0 (m * d ^ 2) * epol p q m i j k l 1 0 0 + boys 1 (m * d ^ 2) * epol p q m i j k l 0 1 0 + boys 2 (m * d ^ 2) * epol p q m i j k l 0 0 1|) ≤ …
  refine mul_le_mul_of_nonneg_left (mul_le_mul_of_nonneg_left ((abs_add_three _ _ _).trans ?_) (abs_nonneg _)) (abs_nonneg _)
  --> ⊢ |…| + |…| + |…| ≤ … + |epol p q m i j k l 0 0 1|
  refine add_le_add (add_le_add ?_ ?_) ?_ <;> rw [abs_mul] <;> exact mul_le_of_le_one_left (abs_nonneg _) (b _)
lemma upq (h:Up.Facts) : UPP ≤ UPQ := by
  have : E2 ≤ E3 := sum_le_sum fun p hp=>sum_le_sum fun q hq=>sum_le_sum fun r hr=>sum_le_sum fun s hs=>by
    --> p : ℕ;  hp : p ∈ range gn;  q : ℕ;  hq : q ∈ range gn;  r : ℕ;  hr : r ∈ range gn;  s : ℕ
    --> hs : s ∈ range gn  ⊢ gX p q r s ≤ gY p q r s
    have g {p} (k:p∈range gn) := (h.1 p (mem_range.1 k)).1
    --> g : ∀ {p : ℕ}, p ∈ range gn → 0 < ga p
    have t : gT p q r s ≤ gV p q r s := by
      simp only [gT,gV];split_ifs
      --> h✝ : 4 * gP p q * gP r s - gP p s * gP q r - gP p r * gP q s = 0  ⊢ 0 ≤ 0
      · rfl
      --> h✝¹ : ¬4 * gP p q * gP r s - gP p s * gP q r - gP p r * gP q s = 0
      --> h✝ : |(4 * gP p q * gP r s - gP p s * gP q r - gP p r * gP q s) * gK p q * gK r s| < 5e-9
      --> ⊢ (4 * gP p q * gP r s - gP p s * gP q r - gP p r * gP q s) * eri (ga p) (gz p) (gt p) (ga q) (gz q) (gt q) (ga r) (gz r) (gt r) (ga s) (gz s) (gt s) ≤ |(4 * gP p q * gP r s - gP p s * gP q r - gP p r * gP q s) * gK p q * gK r s| * ebd (ga p + ga q) (ga r + ga s) (gt p) (gt q) (gt r) (gt s)
      · simp only [eri,fb_eq,fu1,fu2]
        exact scr _ (gK p q) (gK r s) _ _ _ (gt p) (gt q) (gt r) (gt s) (add_pos (g hp) (g hq)) (add_pos (g hr) (g hs))
      --> h✝¹ : ¬4 * gP p q * gP r s - gP p s * gP q r - gP p r * gP q s = 0
      --> h✝ : ¬|(4 * gP p q * gP r s - gP p s * gP q r - gP p r * gP q s) * gK p q * gK r s| < 5e-9
      --> ⊢ (4 * gP p q * gP r s - gP p s * gP q r - gP p r * gP q s) * eri (ga p) (gz p) (gt p) (ga q) (gz q) (gt q) (ga r) (gz r) (gt r) (ga s) (gz s) (gt s) ≤ (4 * gP p q * gP r s - gP p s * gP q r - gP p r * gP q s) * eri (ga p) (gz p) (gt p) (ga q) (gz q) (gt q) (ga r) (gz r) (gt r) (ga s) (gz s) (gt s)
      · rfl
    simp only [gX,gY];split_ifs
    --> h✝ : tw p q * tw r s * tw (p * 1000 + q) (r * 1000 + s) = 0  ⊢ 0 ≤ 0
    · rfl
    --> h✝ : ¬tw p q * tw r s * tw (p * 1000 + q) (r * 1000 + s) = 0
    --> ⊢ ↑(tw p q * tw r s * tw (p * 1000 + q) (r * 1000 + s)) * gT p q r s ≤ ↑(tw p q * tw r s * tw (p * 1000 + q) (r * 1000 + s)) * gV p q r s
    · exact mul_le_mul_of_nonneg_left t (by positivity)
  unfold UPP UPQ;/-> ⊢ EN + E1 + E2 / 2 + 4820 * EO ≤ EN + E1 + E3 / 2 + 4820 * EO -/ linarith
lemma upper (h:Up.Facts) {E:ℝ} (h1:E≤-80) (h2:-2000≤E) (h3:UPP<E) : QM.Regular (Mol.confine region) ∧ quantity<E := by
  obtain ⟨g,w,-⟩:=h
  --> g : ∀ i < gn, 0 < ga i ∧ gt i < 3;  w : ∀ i < 9, 0 < gW i i
  have t (p) (h:p<gn) := bst (g p h)
  --> t : ∀ p < gn, Trial (bs p)
  have O := orbitals_of_gramSchmidt (n:=9) (U:=gU) t gS gc gW (fun p hp q hq=>by
    --> p : ℕ;  hp : p < gn;  q : ℕ;  hq : q < gn  ⊢ ∫ (y : Space), bs p y * bs q y = gS p q
    unfold bs ago;rw [gto_overlap (add_pos (g p hp).1 (g q hq).1),Fin.prod_univ_three];rfl) (fun j _ i _=>by rw [gW]) (fun i p=>by rw [gU]) w
  --> O : Orbitals 9 (combine gn bs gU)
  obtain ⟨a,b,c⟩ := occupy_spec (N:=18) O O rfl
  --> a : Trial (occupy 18 9 (combine gn bs gU) (combine gn bs gU))
  --> b : Pauli 9 (occupy 18 9 (combine gn bs gU) (combine gn bs gU))
  --> c : ∫ (x : Config 18), occupy 18 9 (combine gn bs gU) (combine gn bs gU) x ^ 2 = 1
  have e := (elements_molecule 18 9 nuclei).density (P:=gP) (Q:=gP) t O O rfl (fun _ _=>rfl) (fun _ _=>rfl)
  have tb : TwoBody (fun x:Config 18=>∑ i,outf (x i)) 0 outf (fun _ _=>0) := {eq:=by simp,symm:=by simp}
  --> tb : TwoBody (fun x => ∑ i, outf (x i)) 0 outf fun x x_1 => 0
  have o := (elements_mean tb).density (P:=gP) (Q:=gP) t O O rfl (fun _ _=>rfl) (fun _ _=>rfl)
  simp only [mul_zero,integral_zero,sum_const_zero,zero_div,add_zero,zero_add,←sq] at o
  --> o : ∫ (x : Config 18), (∑ i, outf (x i)) * occupy 18 9 (combine gn bs gU) (combine gn bs gU) x ^ 2 = ∑ p ∈ range gn, ∑ q ∈ range gn, (gP p q + gP p q) * ∫ (y : Space), outf y * (bs p y * bs q y)
  refine cut a b c h1 h2 (lt_of_eq_of_lt ?_ h3)
  --> ⊢ Mol.energy (occupy 18 9 (combine gn bs gU) (combine gn bs gU)) + 4820 * ∫ (x : Fin 18 → Space), (∑ i, outf (x i)) * occupy 18 9 (combine gn bs gU) (combine gn bs gU) x ^ 2 = UPP
  rw [←form_self,e,o,UPP]
  have C {f f':ℕ→ℕ→ℝ} (h:∀ p<gn,∀ q<gn,f p q=f' p q) : ∑ p∈range gn,∑ q∈range gn,f p q=∑ p∈range gn,∑ q∈range gn,f' p q := sum_congr rfl fun p hp=>sum_congr rfl fun q hq=>h p (mem_range.1 hp) q (mem_range.1 hq)
  refine congrArg₂ _ (congrArg₂ _ (congrArg₂ _ ?_ ?_) (congrArg (·/(2:ℝ)) ?_)) (congrArg _ ?_)
  --> ⊢ nuclearRepulsion nuclei = EN
  · rw [enn,EN] <;> norm_num
  --> ⊢ ∑ p ∈ range gn, ∑ q ∈ range gn, (gP p q + gP p q) * form₁ (fun y => -(List.map (fun n => n.1 / ‖y - n.2‖) nuclei).sum) (bs p) (bs q) = E1
  · exact C fun p hp q hq=>by simp only [vne,bsH (g p hp) (g q hq)]
  swap
  --> ⊢ ∑ p ∈ range gn, ∑ q ∈ range gn, (gP p q + gP p q) * ∫ (y : Space), outf y * (bs p y * bs q y) = EO
  · exact C fun p hp q hq=>by rw [bsO (g p hp) (g q hq)]
  --> ⊢ ∑ p ∈ range gn, ∑ q ∈ range gn, ∑ r ∈ range gn, ∑ s ∈ range gn, ((gP p q + gP p q) * (gP r s + gP r s) - gP p s * gP q r - gP p s * gP q r) * ∫ (y : Space) (z : Space), (bs p * bs q) y * (bs r * bs s) z / ‖y - z‖ = E2
  have S := sym8 (range gn) gP (fun p q r s=>if (p<gn∧q<gn)∧(r<gn∧s<gn) then ∫ x,∫ y,bs p x*bs q x*(bs r y*bs s y)/‖x-y‖ else 0) (by simp [gP,mul_comm]) (by intro p q r s;simp only [mul_comm (bs r _),and_comm (a:=r<gn)]) (by
    --> ⊢ ∀ (p q r s : ℕ), (if (p < gn ∧ q < gn) ∧ r < gn ∧ s < gn then ∫ (x : Space) (y : Space), bs p x * bs q x * (bs r y * bs s y) / ‖x - y‖ else 0) = if (r < gn ∧ s < gn) ∧ p < gn ∧ q < gn then ∫ (x : Space) (y : Space), bs r x * bs s x * (bs p y * bs q y) / ‖x - y‖ else 0
    intro p q r s
    --> p q r s : ℕ
    refine if_ctx_congr and_comm (fun h=>?_) fun _=>rfl
    --> h : (r < gn ∧ s < gn) ∧ p < gn ∧ q < gn
    --> ⊢ ∫ (x : Space) (y : Space), bs p x * bs q x * (bs r y * bs s y) / ‖x - y‖ = ∫ (x : Space) (y : Space), bs r x * bs s x * (bs p y * bs q y) / ‖x - y‖
    have:=t _ h.1.1;have:=t _ h.1.2;have:=t _ h.2.1;have:=t _ h.2.2
    --> this✝² : Trial (bs r);  this✝¹ : Trial (bs s);  this✝ : Trial (bs p);  this : Trial (bs q)
    exact (posKernel_coulomb (u:=![fun x=>bs p x*bs q x,fun x=>bs r x*bs s x]) (by simp;constructor <;> fun_prop)).symm 0 1)
  refine Eq.trans ?_ (S.symm.trans ?_)
  --> ⊢ … = ∑ p ∈ range gn, ∑ q ∈ range gn, ∑ r ∈ range gn, ∑ s ∈ range gn, ((gP p q + gP p q) * (gP r s + gP r s) - gP p s * gP q r - gP p s * gP q r) * if (p < gn ∧ q < gn) ∧ r < gn ∧ s < gn then ∫ (x : Space) (y : Space), bs p x * bs q x * (bs r y * bs s y) / ‖x - y‖ else 0
  · exact C fun p hp q hq=>C fun r hr s hs=>by rw [if_pos ⟨⟨hp,hq⟩,hr,hs⟩];/-> p : ℕ;  hp : p < gn;  q : ℕ;  hq : q < gn;  r : ℕ;  hr : r < gn;  s : ℕ;  hs : s < gn  ⊢ ((gP p q + gP p q) * (gP r s + gP r s) - gP p s * gP q r - gP p s * gP q r) * ∫ (y : Space) (z : Space), (bs p * bs q) y * (bs r * bs s) z / ‖y - z‖ = ((gP p q + gP p q) * (gP r s + gP r s) - gP p s * gP q r - gP p s * gP q r) * ∫ (x : Space) (y : Space), bs p x * bs q x * (bs r y * bs s y) / ‖x - y‖ -/ rfl
  --> ⊢ ∑ p ∈ range gn, ∑ q ∈ range gn, ∑ r ∈ range gn, ∑ s ∈ range gn, ↑(tw (p * 1000 + q) (r * 1000 + s)) * (↑(tw p q) * (↑(tw r s) * ((4 * gP p q * gP r s - gP p s * gP q r - gP p r * gP q s) * if (p < gn ∧ q < gn) ∧ r < gn ∧ s < gn then ∫ (x : Space) (y : Space), bs p x * bs q x * (bs r y * bs s y) / ‖x - y‖ else 0))) = E2
  refine C fun p hp q hq=>C fun r hr s hs=>?_
  --> p : ℕ;  hp : p < gn;  q : ℕ;  hq : q < gn;  r : ℕ;  hr : r < gn;  s : ℕ;  hs : s < gn
  --> ⊢ … = gX p q r s
  rw [if_pos ⟨⟨hp,hq⟩,hr,hs⟩]
  --> ⊢ ↑(tw (p * 1000 + q) (r * 1000 + s)) * (↑(tw p q) * (↑(tw r s) * (… * …))) = gX p q r s
  unfold bs
  --> ⊢ ↑(tw (p * 1000 + q) (r * 1000 + s)) * (↑(tw p q) * (↑(tw r s) * (… * ∫ (x : Space) (y : Space), ago (ga p) (gz p) (gt p) x * ago (ga q) (gz q) (gt q) x * (ago (ga r) (gz r) (gt r) y * ago (ga s) (gz s) (gt s) y) / ‖x - y‖))) = gX p q r s
  rw [eri_eq (add_pos (g p hp).1 (g q hq).1) (add_pos (g r hr).1 (g s hs).1) (g p hp).2 (g q hq).2 (g r hr).2 (g s hs).2]
  --> ⊢ ↑(tw (p * 1000 + q) (r * 1000 + s)) * (↑(tw p q) * (↑(tw r s) * (… * eri (ga p) (gz p) (gt p) (ga q) (gz q) (gt q) (ga r) (gz r) (gt r) (ga s) (gz s) (gt s)))) = gX p q r s
  have z (w x:ℝ) : (if w=0 then 0 else w*x)=w*x := by split_ifs with h <;> simp [h]
  have z' (w:ℕ) (x:ℝ) : (if w=0 then 0 else w*x)=w*x := by split_ifs with h <;> simp [h]
  simp only [gX,gT,z,z'];push_cast;/-> ⊢ … = ↑(tw p q) * ↑(tw r s) * ↑(tw (p * 1000 + q) (r * 1000 + s)) * ((4 * gP p q * gP r s - gP p s * gP q r - gP p r * gP q s) * eri (ga p) (gz p) (gt p) (ga q) (gz q) (gt q) (ga r) (gz r) (gt r) (ga s) (gz s) (gt s)) -/ ring
end
end

-- Module Main
def Main.Facts : Prop :=
  (((-(97.687 : ℝ)) < Numerics.«LOW») ∧ (Numerics.«UPQ» < (-(83.7 : ℝ)))) ∧
  True
theorem Facts.Lo (h : _root_.Facts) : Lo.Facts := …  -- left out, as it's much like another proof
theorem Facts.Up (h : _root_.Facts) : Up.Facts :=
  ⟨h.2.2.2.2.2.2.2.2.2.2.2.1, h.2.2.2.2.2.2.2.2.2.2.2.2.1, trivial⟩
theorem Facts.Main (h : _root_.Facts) : Main.Facts :=
  ⟨h.2.2.2.2.2.2.2.2.2.2.2.2.2.1, trivial⟩
section
theorem main : Facts → Claim (-97.687) ∧ ¬Claim (-83.7) := fun h => by
  --> ⊢ Claim (-97.687) ∧ ¬Claim (-83.7)
  obtain ⟨R,u⟩ := upper h.Up (E:=-83.7) (by norm_num) (by norm_num) (by linarith [h.Main.1.2,upq h.Up])
  --> R : QM.Regular (Mol.confine region);  u : quantity < -83.7
  exact ⟨le_trans (by linarith [h.Main.1.1]) (R.le_groundEnergy_iff_states.2 (lower h.Lo)),not_le.2 u⟩
end
```
